# Unrestricted Hartree-Fock energy of CH₃F₂N: bounds proved in Lean

## Problem

I want rigorous lower and upper bounds on the unrestricted Hartree-Fock energy of the molecule CH₃F₂N (SMILES FCNF), in hartree. I mean the global infimum over 17 spin-up and 17 spin-down real orbitals, orthonormal within each spin, with no spatial symmetry imposed. The model is nonrelativistic, with no basis set. The nuclei are fixed points, and the energy includes their repulsion. The Lean file below gives their positions in bohr.

## Result

The exact value is between -393.68 and -291.907. The bounds differ by 26% of the size of the lower one.

## The claim in Lean 4

```lean
import Mathlib

open MeasureTheory

abbrev Space := EuclideanSpace ℝ (Fin 3)

/-- `N` quantum particles: their masses, their potential energy, and a condition on their wave function. -/
structure Particles (N : ℕ) where
  mass : Fin N → ℝ
  potential : (Fin N → Space) → ℝ
  Allowed : ((Fin N → Space) → ℝ) → Prop

def Particles.IsState {N : ℕ} (S : Particles N) (ψ : (Fin N → Space) → ℝ) : Prop :=
  ContDiff ℝ (⊤ : ℕ∞) ψ ∧ HasCompactSupport ψ ∧ S.Allowed ψ ∧ ∫ x, ψ x ^ 2 = 1

noncomputable def kinetic {N : ℕ} (mass : Fin N → ℝ) (ψ : (Fin N → Space) → ℝ)
    (x : Fin N → Space) : ℝ :=
  ∑ i, ∑ k, fderiv ℝ ψ x (Pi.single i (EuclideanSpace.single k 1)) ^ 2 / (2 * mass i)

noncomputable def Particles.energy {N : ℕ} (S : Particles N) (ψ : (Fin N → Space) → ℝ) : ℝ :=
  ∫ x, (kinetic S.mass ψ x + S.potential x * ψ x ^ 2)

noncomputable def Particles.groundEnergy {N : ℕ} (S : Particles N) : ℝ :=
  sInf (S.energy '' {ψ | S.IsState ψ})

/-- The Pauli principle for electrons, of which the first `up` have spin up and the rest spin down. -/
def Pauli {N : ℕ} (up : ℕ) (ψ : (Fin N → Space) → ℝ) : Prop :=
  ∀ i j : Fin N, i ≠ j → (i.val < up ↔ j.val < up) → ∀ x, ψ (x ∘ Equiv.swap i j) = -ψ x

/-- The Coulomb energy of electrons at `x`, among nuclei given as (charge, position). -/
noncomputable def coulomb {N : ℕ} (nuclei : List (ℝ × Space)) (x : Fin N → Space) : ℝ :=
  ∑ i, ((∑ j ∈ Finset.Iio i, 1 / ‖x i - x j‖) - (nuclei.map fun n => n.1 / ‖x i - n.2‖).sum)

/-- The Coulomb repulsion of the nuclei, with each pair counted once. -/
noncomputable def nuclearRepulsion : List (ℝ × Space) → ℝ
  | [] => 0
  | n :: rest => (rest.map fun m => n.1 * m.1 / ‖n.2 - m.2‖).sum + nuclearRepulsion rest

/-- `N` electrons, `up` of them with spin up, among fixed nuclei. -/
noncomputable def molecule (N up : ℕ) (nuclei : List (ℝ × Space)) : Particles N where
  mass _ := 1
  potential x := coulomb nuclei x + nuclearRepulsion nuclei
  Allowed := Pauli up

/-- The same particles, with a further condition on their wave function. -/
def Particles.restrict {N : ℕ} (S : Particles N) (P : ((Fin N → Space) → ℝ) → Prop) : Particles N :=
  { S with Allowed := fun ψ => S.Allowed ψ ∧ P ψ }

/-- The same particles, with `V` added to their potential energy. -/
def Particles.perturb {N : ℕ} (S : Particles N) (V : (Fin N → Space) → ℝ) : Particles N :=
  { S with potential := fun x => S.potential x + V x }

/-- The energy levels, by the min-max principle. They are counted from 0, with multiplicity. -/
noncomputable def Particles.level {N : ℕ} (S : Particles N) (k : ℕ) : ℝ :=
  sInf {E | ∃ ψ : Fin (k + 1) → (Fin N → Space) → ℝ, ∀ c : Fin (k + 1) → ℝ, ∑ a, c a ^ 2 = 1 →
    S.IsState (∑ a, c a • ψ a) ∧ S.energy (∑ a, c a • ψ a) ≤ E}

noncomputable def mean {N : ℕ} (f ψ : (Fin N → Space) → ℝ) : ℝ :=
  ∫ x, f x * ψ x ^ 2

/-- The value of `A` in the ground state, or its least value if there are several: the lower limit of
`A ψ` as the energy of `ψ` tends to the lowest. -/
noncomputable def Particles.groundValue {N : ℕ} (S : Particles N) (A : ((Fin N → Space) → ℝ) → ℝ) : ℝ :=
  sSup {a | ∃ ε > 0, ∀ ψ, S.IsState ψ → S.energy ψ ≤ S.groundEnergy + ε → a ≤ A ψ}

noncomputable def gradientEnergy (φ : Space → ℝ) : ℝ :=
  ∫ r, ∑ k, fderiv ℝ φ r (EuclideanSpace.single k 1) ^ 2 / 2

noncomputable def selfRepulsion (ρ : Space → ℝ) : ℝ :=
  (∫ r, ∫ r', ρ r * ρ r' / ‖r - r'‖) / 2

/-- The classical Coulomb energy of the nuclei and of electrons with the density `ρ`. -/
noncomputable def electrostatic (nuclei : List (ℝ × Space)) (ρ : Space → ℝ) : ℝ :=
  nuclearRepulsion nuclei + selfRepulsion ρ - ∫ r, (nuclei.map fun n => n.1 / ‖r - n.2‖).sum * ρ r

def AreOrbitals {n : ℕ} (φ : Fin n → Space → ℝ) : Prop :=
  (∀ i, ContDiff ℝ (⊤ : ℕ∞) (φ i) ∧ HasCompactSupport (φ i)) ∧
    ∀ i j, ∫ r, φ i r * φ j r = if i = j then 1 else 0

/-- The kinetic and exchange energy of the electrons of one spin. -/
noncomputable def oneSpin {n : ℕ} (φ : Fin n → Space → ℝ) : ℝ :=
  (∑ i, gradientEnergy (φ i)) - ∑ i, ∑ j, selfRepulsion (φ i * φ j)

/-- The energy of the Slater determinant with the spin-up orbitals `α` and the spin-down orbitals `β`. -/
noncomputable def hartreeFock {n m : ℕ} (nuclei : List (ℝ × Space)) (α : Fin n → Space → ℝ)
    (β : Fin m → Space → ℝ) : ℝ :=
  oneSpin α + oneSpin β + electrostatic nuclei fun r => (∑ i, α i r ^ 2) + ∑ i, β i r ^ 2

noncomputable def nuclei : List (ℝ × Space) :=
  [(9, !₂[-0.311, -1.01, 2.723]), (6, !₂[0.627, 0.891, 1.19]), (7, !₂[-0.579, 1.065, -1.183]),
   (9, !₂[0.292, -0.851, -2.826]), (1, !₂[0.301, 2.673, 2.194]), (1, !₂[2.647, 0.532, 0.936]),
   (1, !₂[-2.478, 0.745, -1.067])]

noncomputable def quantity : ℝ :=
  sInf {E | ∃ (α : Fin 17 → Space → ℝ) (β : Fin 17 → Space → ℝ),
    AreOrbitals α ∧ AreOrbitals β ∧ E = hartreeFock nuclei α β}

def Claim (bound : ℝ) : Prop :=
  bound ≤ quantity
```

## Numerical facts

These assertions were checked in ball arithmetic. The proof assumes them, as the proposition `Facts` about exact real numbers, with their definitions in the namespace `Numerics`. A body of `...` stands for an array in the certificate.

```python
# Left out here: 79 repetitive lines, which define qm_gauss_derivative, qm_gauss_coefficient, qm_boys_down, qm_hermite_coulomb, qm_expansion, qm_product, qm_overlap, qm_slopes, qm_triple, ZZ, XX, pa and more.

assert all(0<vv(i) for i in range(28))
def pp(A: Nat, s: Real) -> Real:
    return pa(A)*s+pb(A)*s**2+pc(A)*s**3
def dp(A: Nat, s: Real) -> Real:
    return pa(A)+2*pb(A)*s+3*pc(A)*s**2
def ddp(A: Nat, s: Real) -> Real:
    return 2*pb(A)+6*pc(A)*s
def wt(A: Nat, r: Real) -> Real:
    return th(A)*exp(-pp(A,r**2))**2
def cc(A: Nat) -> Real:
    return zz(A)**2*((1-p1(A))/2+p1(A)/8)
assert all(0.001<=pa(A) and 0<=pb(A) and 0<=pc(A) and 0<th(A) and 0<zz(A) and 0<=p1(A) and p1(A)<=1 and cc(A)<=30 and ZZ(A)<=wt(A,0.001)*zz(A) for A in range(7))
def sf(m: Real, r: Real) -> Real:
    return 2*m/sqrt(pi)*boys(0,m**2*r**2)
def mu(i: Nat) -> Real:
    return 1/sqrt(ww()+vv(i))
def ml(c: Real, a: Real, b: Real) -> Real:
    return min(c*a,c*b)
def low(t: Nat, A: Nat, a: Real, b: Real) -> Real:
    return -20*wt(A,a) if t==0 else ml(wt(A,b)*zz(A)-ZZ(A),1/b,1/max(a,0.001))+sum(ml(qq(A*4+j),sf(mu(A*4+j),b),sf(mu(A*4+j),a)) for j in range(4))+ml(2*a**2*dp(A,a**2)**2-3*dp(A,b**2)-2*b**2*ddp(A,b**2)-cc(A),wt(A,b),wt(A,a))
def far(t: Nat, A: Nat) -> Real:
    return -20*wt(A,4000) if t==0 else -ZZ(A)/4000+sum(ml(qq(A*4+j),0,0.001) for j in range(4))
def goal(t: Nat) -> Real:
    return -real(20) if t==0 else rho
@table(100000,2,7)
def cell(i: Nat, t: Nat, A: Nat) -> Real:
    return low(t,A,real(i)/10000,(real(i)+1)/10000)
@table(13,100000,2,7)
def tb(d: Nat, i: Nat, t: Nat, A: Nat) -> Real:
    return cell(i,t,A) if d==0 else min(tb(d-1,i,t,A),tb(d-1,i+2**(d-1),t,A)) if i+2**(d-1)<100000 else low(t,A,real(i)/10000,(real(i)+real(2)**d)/10000)
def seek(d: Nat, i: Nat, r: Real) -> Nat:
    return i if d==0 else seek(d-1,i+2**(d-1),r) if real(i+2**(d-1))<r else seek(d-1,i,r)
def pick(t: Nat, A: Nat, d: Nat, i: Nat, a: Real, b: Real) -> Real:
    return tb(d,i,t,A) if d<13 and i<100000 and real(i)/10000<=a and b<=(real(i)+real(2)**d)/10000 else low(t,A,a,b)
def look(t: Nat, A: Nat, d: Nat, r: Real) -> Real:
    u = 0.000046767*real(2)**d
    return pick(t,A,d,seek(17,0,(r-u)*10000-0.00001234),max(0,r-u),r+u)
def sg(i: Nat) -> Real:
    return -real(1) if i==0 else real(1)
def tree(d: Nat, t: Nat, x: Real, y: Real, z: Real) -> Nat:
    return 0 if goal(t)<=sum(look(t,A,d,sqrt((x-XX(A,0))**2+(y-XX(A,1))**2+(z-XX(A,2))**2)) for A in range(7)) else 1 if d==0 else sum(tree(d-1,t,x+sg(i)*0.000027*real(2)**(d-1),y+sg(j)*0.000027*real(2)**(d-1),z+sg(k)*0.000027*real(2)**(d-1)) for i in range(2) for j in range(2) for k in range(2))
assert all(goal(t)<=sum(far(t,A) for A in range(7)) and tree(28,t,0,0,0)==0 for t in range(2))

def cost(A: Nat) -> Real:
    return th(A)*p1(A)*(3*zz(A)**2/8-9*pa(A)/4+135*pa(A)**2/(8*zz(A)**2))
eref = sum(qq(a)*sf(1/sqrt(vv(a)+vv(b)),0 if a//4==b//4 else sqrt(sum((XX(a//4,k)-XX(b//4,k))**2 for k in range(3))))*qq(b) for a in range(28) for b in range(28))/2
lower = enuc-eref-34*(1/sqrt(2*pi*ww()))+34*rho-2*sum(cost(A) for A in range(7))

def ex(p: Nat) -> Real: ...
def ce(p: Nat, k: Nat) -> Real: ...
def cf(i: Nat, p: Nat) -> Real: ...
assert all(0<ex(p) for p in range(93))
@table(93,93)
def ov(p: Nat, q: Nat) -> Real:
    return prod(qm_overlap(ex(p),ce(p,k),0,ex(q),ce(q,k),0) for k in range(3))
@table(17,17)
def gw(i: Nat, j: Nat) -> Real:
    return sum(cf(j,p)*sum(ov(p,q)*cf(i,q) for q in range(93)) for p in range(93))-sum(gw(k,j)*gw(k,i)/gw(k,k) for k in range(i))
@table(17,93)
def gu(i: Nat, p: Nat) -> Real:
    return (cf(i,p)-sum(gw(k,i)/sqrt(gw(k,k))*gu(k,p) for k in range(i)))/sqrt(gw(i,i))
assert all(0<gw(i,i) for i in range(17))
@table(93,93)
def dm(p: Nat, q: Nat) -> Real:
    return sum(gu(i,p)*gu(i,q) for i in range(17))
@table(93,93,3)
def cen(p: Nat, q: Nat, k: Nat) -> Real:
    return (ex(p)*ce(p,k)+ex(q)*ce(q,k))/(ex(p)+ex(q))
@table(93,93)
def pre(p: Nat, q: Nat) -> Real:
    return prod(qm_product(ex(p),ce(p,k),0,ex(q),ce(q,k),0,0) for k in range(3))
def bo(p: Real, x: Real, y: Real, z: Real) -> Real:
    return boys(0,p*(x*x+y*y+z*z))
def kin(p: Nat, q: Nat) -> Real:
    return sum(prod(qm_slopes(ex(p),ce(p,j),0,ex(q),ce(q,j),0) if j==k else qm_overlap(ex(p),ce(p,j),0,ex(q),ce(q,j),0) for j in range(3)) for k in range(3))
def att(p: Nat, q: Nat, a: Nat) -> Real:
    return 2*pi/(ex(p)+ex(q))*(pre(p,q)*bo(ex(p)+ex(q),cen(p,q,0)-XX(a,0),cen(p,q,1)-XX(a,1),cen(p,q,2)-XX(a,2)))
def eri(p: Nat, q: Nat, r: Nat, s: Nat) -> Real:
    a = ex(p)+ex(q)
    b = ex(r)+ex(s)
    return 2*pi**2*sqrt(pi/(a+b))/(a*b)*(pre(p,q)*(pre(r,s)*bo(a*b/(a+b),cen(p,q,0)-cen(r,s,0),cen(p,q,1)-cen(r,s,1),cen(p,q,2)-cen(r,s,2))))
assert -393.68<=show(lower)
assert show(enuc+sum((dm(p,q)+dm(p,q))*(kin(p,q)/2-sum(ZZ(a)*att(p,q,a) for a in range(7))) for p in range(93) for q in range(93))+sum(((dm(p,q)+dm(p,q))*(dm(r,s)+dm(r,s))-dm(p,s)*dm(q,r)-dm(p,s)*dm(q,r))*eri(p,q,r,s) for p in range(93) for q in range(93) for r in range(93) for s in range(93))/2) < -291.907
```

The certificate's arrays, by value or by size: pa: 7; pb = [1e-09, 1e-09, 1e-09, 1.0000011088706332e-09, 0.01754088344789675, 0.018000678350507702, 1.0000023953287688e-09]; pc: 7; th: 7; zz: 7; p1 = [0.9999899999999895, 0.9999899999999934, 0.9999899999999957, 0.9999899999999938, 1.0000002168334182e-09, 1e-09, 1e-09]; qq: 28; vv: 28; ww = 0.1632824259674378; ex: 93; ce: 93 × 3; cf: 17 × 93.

The calls to `show` printed:

```text
[-393.6739682142576027803598 +/- 4.16e-23]
[-291.9079320846481581628877 +/- 4.04e-23]
```

## Proof

Comments that start with `-->` or `/->` are Lean's own output: what is new in the first goal and its hypotheses before the next tactic, apart from very long entries. In them, … is a subterm that hasn't changed since that goal or hypothesis was last shown.

```lean
-- Left out here: 1156 repetitive declarations (Config, unit, unitOf, …, nrep).
section
section
open QM Numerics Finset Real Filter Topology
noncomputable section
def VN (y:Space) : ℝ := -∑ a∈range 7,ZZ a/‖y-RR a‖
@[fun_prop] lemma wVN : Weight VN := by unfold VN;fun_prop
lemma vn (y:Space) : (nuclei.map fun n=>n.1/‖y-n.2‖).sum= -VN y := by
  rw [nuc,sum_nucleiOf,VN,neg_neg];/-> ⊢ ∑ a ∈ range 7, (ZZ a, !₂[XX a 0, XX a 1, XX a 2]).1 / ‖y - (ZZ a, !₂[XX a 0, XX a 1, XX a 2]).2‖ = ∑ a ∈ range 7, ZZ a / ‖y - RR a‖ -/ rfl
lemma nrm (x:Space) : ‖x‖=√(x 0^2+x 1^2+x 2^2) := by simp [EuclideanSpace.norm_eq,Fin.sum_univ_three]
lemma hfe {a b:ℕ→Space→ℝ} (ha:Orbitals 17 a) (hb:Orbitals 17 b) : hartreeFock nuclei (fun i:Fin 17=>a i) (fun i:Fin 17=>b i)=form (molecule 34 17 nuclei) (occupy 34 17 a b) (occupy 34 17 a b) := …  -- left out, as it's proved elsewhere
end
end
end

-- Module P
def P.Facts : Prop :=
  ((0 : ℝ) < (Numerics.«ww»)) ∧
  (∀ «i» : ℕ, «i» < (28 : ℕ) → ((0 : ℝ) < (Numerics.«vv» «i»))) ∧
  (∀ «A» : ℕ, «A» < (7 : ℕ) → (((0.001 : ℝ) ≤ (Numerics.«pa» «A»)) ∧ (((0 : ℝ) ≤ (Numerics.«pb» «A»)) ∧ (((0 : ℝ) ≤ (Numerics.«pc» «A»)) ∧ (((0 : ℝ) < (Numerics.«th» «A»)) ∧ (((0 : ℝ) < (Numerics.«zz» «A»)) ∧ (((0 : ℝ) ≤ (Numerics.«p1» «A»)) ∧ (((Numerics.«p1» «A») ≤ (1 : ℝ)) ∧ (((Numerics.«cc» «A») ≤ (30 : ℝ)) ∧ ((Numerics.«ZZ» «A») ≤ ((Numerics.«wt» «A» (0.001 : ℝ)) * (Numerics.«zz» «A»)))))))))))) ∧
  (∀ «t» : ℕ, «t» < (2 : ℕ) → (((Numerics.«goal» «t») ≤ (∑ «A» ∈ Finset.range (7 : ℕ), (Numerics.«far» «t» «A»))) ∧ ((Numerics.«tree» (28 : ℕ) «t» (0 : ℝ) (0 : ℝ) (0 : ℝ)) = (0 : ℕ)))) ∧
  True
section
section
open QM Numerics Finset Real Filter Topology
noncomputable section
def br (A:ℕ) (r:ℝ) := 2*r^2*dp A (r^2)^2-3*dp A (r^2)-2*r^2*ddp A (r^2)-cc A
def ee (t A:ℕ) (r:ℝ) := if t=0 then -20*wt A r else (wt A r*zz A-ZZ A)*(1/r)+∑j∈range 4,qq (A*4+j)*softCoulomb (mu (A*4+j)) r+br A r*wt A r
lemma mll {c a b x:ℝ} (h:a≤x) (k:x≤b) : ml c a b≤c*x := by
  rcases le_total 0 c with p|p
  · exact (min_le_left _ _).trans (by nlinarith)
  · exact (min_le_right _ _).trans (by nlinarith)
lemma sfe (m r) : sf m r=softCoulomb m r := (softCoulomb_eq_boys m r).symm
lemma mu0 (i) : 0≤ mu i := by unfold mu;positivity
lemma sfa {m a b:ℝ} (h:0≤ m) (p:0≤a) (q:a≤b) : softCoulomb m b≤ softCoulomb m a := by
  refine mul_le_mul_of_nonneg_left (intervalIntegral.integral_mono_on h (Continuous.intervalIntegrable (by fun_prop) _ _) (Continuous.intervalIntegrable (by fun_prop) _ _) fun t _=>?_) (by positivity)
  simp only [neg_mul];gcongr
variable (H:P.Facts)
include H
lemma wta {A} (h:A<7) {a b:ℝ} (p:0≤a) (q:a≤b) : wt A b≤wt A a := by
  obtain ⟨h1,h2,h3,h4,-⟩ := H.2.2.1 A h
  --> h1 : 1e-3 ≤ pa A;  h2 : 0 ≤ pb A;  h3 : 0 ≤ pc A;  h4 : 0 < th A
  have : 0≤pa A := by linarith
  unfold wt pp;/-> ⊢ th A * rexp (-(pa A * b ^ 2 + pb A * (b ^ 2) ^ 2 + pc A * (b ^ 2) ^ 3)) ^ 2 ≤ th A * rexp (-(pa A * a ^ 2 + pb A * (a ^ 2) ^ 2 + pc A * (a ^ 2) ^ 3)) ^ 2 -/ gcongr
lemma lowl {A t} (h:A<7) {a b r:ℝ} (o:0<r) (z:0≤a) (p:a≤r) (q:r≤b) : low t A a b≤ee t A r := by
  obtain ⟨h1,h2,h3,h4,h5,-,-,-,h6⟩ := H.2.2.1 A h
  --> h1 : 1e-3 ≤ pa A;  h2 : 0 ≤ pb A;  h3 : 0 ≤ pc A;  h4 : 0 < th A;  h5 : 0 < zz A
  --> h6 : ZZ A ≤ wt A 1e-3 * zz A
  have : 0≤pa A := by linarith
  have u := wta H h z p
  --> u : wt A r ≤ wt A a
  have v := wta H h o.le q
  --> v : wt A b ≤ wt A r
  have b0 := o.trans_le q
  --> b0 : 0 < b
  unfold low ee
  split_ifs
  --> h✝ : t = 0  ⊢ -20 * wt A a ≤ -20 * wt A r
  · linarith
  --> h✝ : ¬t = 0
  --> ⊢ ml (wt A b * zz A - ZZ A) (1 / b) (1 / max a 1e-3) + ∑ j ∈ range 4, ml (qq (A * 4 + j)) (sf (mu (A * 4 + j)) b) (sf (mu (A * 4 + j)) a) + ml (2 * a ^ 2 * dp A (a ^ 2) ^ 2 - 3 * dp A (b ^ 2) - 2 * b ^ 2 * ddp A (b ^ 2) - cc A) (wt A b) (wt A a) ≤ (wt A r * zz A - ZZ A) * (1 / r) + ∑ j ∈ range 4, qq (A * 4 + j) * softCoulomb (mu (A * 4 + j)) r + br A r * wt A r
  refine add_le_add (add_le_add ?_ (sum_le_sum fun j _=>?_)) ((mll v u).trans ?_)
  --> ⊢ ml (wt A b * zz A - ZZ A) (1 / b) (1 / max a 1e-3) ≤ (wt A r * zz A - ZZ A) * (1 / r)
  · rcases le_total 0.001 r with k|k
    --> k : 1e-3 ≤ r
    · refine (mll (x:=1/r) (by gcongr) (one_div_le_one_div_of_le (by positivity) (max_le p k))).trans (by gcongr)
    --> k : r ≤ 1e-3
    · have := wta H h o.le k
      --> this : wt A 1e-3 ≤ wt A r
      have : 0≤wt A r*zz A-ZZ A := by nlinarith
      refine (min_le_left _ _).trans (by gcongr)
  --> j : ℕ;  x✝ : j ∈ range 4
  --> ⊢ ml (qq (A * 4 + j)) (sf (mu (A * 4 + j)) b) (sf (mu (A * 4 + j)) a) ≤ qq (A * 4 + j) * softCoulomb (mu (A * 4 + j)) r
  · rw [sfe,sfe];/-> ⊢ ml (qq (A * 4 + j)) (softCoulomb (mu (A * 4 + j)) b) (softCoulomb (mu (A * 4 + j)) a) ≤ … -/ exact mll (sfa (mu0 _) o.le q) (sfa (mu0 _) z p)
  --> ⊢ … * wt A r ≤ br A r * wt A r
  · refine mul_le_mul_of_nonneg_right ?_ (by unfold wt;/-> ⊢ 0 ≤ th A * rexp (-pp A (r ^ 2)) ^ 2 -/ positivity)
    --> ⊢ 2 * a ^ 2 * dp A (a ^ 2) ^ 2 - 3 * dp A (b ^ 2) - 2 * b ^ 2 * ddp A (b ^ 2) - cc A ≤ br A r
    unfold br dp ddp;/-> ⊢ 2 * a ^ 2 * (pa A + 2 * pb A * a ^ 2 + 3 * pc A * (a ^ 2) ^ 2) ^ 2 - 3 * (pa A + 2 * pb A * b ^ 2 + 3 * pc A * (b ^ 2) ^ 2) - 2 * b ^ 2 * (2 * pb A + 6 * pc A * b ^ 2) - cc A ≤ 2 * r ^ 2 * (pa A + 2 * pb A * r ^ 2 + 3 * pc A * (r ^ 2) ^ 2) ^ 2 - 3 * (pa A + 2 * pb A * r ^ 2 + 3 * pc A * (r ^ 2) ^ 2) - 2 * r ^ 2 * (2 * pb A + 6 * pc A * r ^ 2) - cc A -/ gcongr
lemma tbl {A t} (h:A<7) {r:ℝ} (o:0<r) (d:ℕ) : ∀i:ℕ,(i:ℝ)/10000≤r → r≤(i+2^d)/10000 → tb d i t A≤ee t A r := by
  induction d with
  --> ⊢ ∀ (i : ℕ), ↑i / 10000 ≤ r → r ≤ (↑i + 2 ^ 0) / 10000 → tb 0 i t A ≤ ee t A r
  | zero => intro i p q;rw [tb];/-> i : ℕ;  p : ↑i / 10000 ≤ r;  q : r ≤ (↑i + 2 ^ 0) / 10000  ⊢ (if 0 = 0 then cell i t A else if i + 2 ^ (0 - 1) < 100000 then min (tb (0 - 1) i t A) (tb (0 - 1) (i + 2 ^ (0 - 1)) t A) else low t A (↑i / 10000) ((↑i + 2 ^ 0) / 10000)) ≤ ee t A r -/ exact lowl H h o (by positivity) p (by simpa using q)
  | succ d ih =>
    --> ih : ∀ (i : ℕ), ↑i / 10000 ≤ r → r ≤ (↑i + 2 ^ d) / 10000 → tb d i t A ≤ ee t A r
    --> ⊢ ∀ (i : ℕ), ↑i / 10000 ≤ r → r ≤ (↑i + 2 ^ (d + 1)) / 10000 → tb (d + 1) i t A ≤ ee t A r
    intro i p q;rw [tb];simp only [Nat.add_one_ne_zero,if_false,dite_false,Nat.add_sub_cancel]
    --> i : ℕ;  p : ↑i / 10000 ≤ r;  q : r ≤ (↑i + 2 ^ (d + 1)) / 10000
    --> ⊢ (if i + 2 ^ d < 100000 then min (tb d i t A) (tb d (i + 2 ^ d) t A) else low t A (↑i / 10000) ((↑i + 2 ^ (d + 1)) / 10000)) ≤ ee t A r
    split_ifs
    --> h✝ : i + 2 ^ d < 100000  ⊢ min (tb d i t A) (tb d (i + 2 ^ d) t A) ≤ ee t A r
    · rcases le_total r ((i+2^d)/10000) with k|k
      --> k : r ≤ (↑i + 2 ^ d) / 10000
      · exact (min_le_left _ _).trans (ih _ p k)
      --> k : (↑i + 2 ^ d) / 10000 ≤ r
      · exact (min_le_right _ _).trans (ih _ (by push_cast;exact k) (by push_cast;rw [pow_succ] at q;/-> q : r ≤ (↑i + 2 ^ d * 2) / 10000  ⊢ r ≤ (↑i + 2 ^ d + 2 ^ d) / 10000 -/ linarith))
    --> h✝ : ¬i + 2 ^ d < 100000  ⊢ low t A (↑i / 10000) ((↑i + 2 ^ (d + 1)) / 10000) ≤ ee t A r
    · exact lowl H h o (by positivity) p q
lemma lookl {A t d} (h:A<7) {r s:ℝ} (o:0<r) (k:|r-s|≤0.000046767*2^d) : look t A d s≤ee t A r := by
  rw [abs_le] at k
  --> k : -(46767e-9 * 2 ^ d) ≤ r - s ∧ r - s ≤ 46767e-9 * 2 ^ d
  have p : max 0 (s-0.000046767*2^d)≤r := max_le o.le (by linarith)
  simp only [look,pick]
  --> ⊢ (if d < 13 ∧ seek 17 0 ((s - 46767e-9 * 2 ^ d) * 10000 - 1234e-8) < 100000 ∧ ↑(seek 17 0 ((s - 46767e-9 * 2 ^ d) * 10000 - 1234e-8)) / 10000 ≤ max 0 (s - 46767e-9 * 2 ^ d) ∧ s + 46767e-9 * 2 ^ d ≤ (↑(seek 17 0 ((s - 46767e-9 * 2 ^ d) * 10000 - 1234e-8)) + 2 ^ d) / 10000 then tb d (seek 17 0 ((s - 46767e-9 * 2 ^ d) * 10000 - 1234e-8)) t A else low t A (max 0 (s - 46767e-9 * 2 ^ d)) (s + 46767e-9 * 2 ^ d)) ≤ ee t A r
  split_ifs with c
  --> c : d < 13 ∧ seek 17 0 ((s - 46767e-9 * 2 ^ d) * 10000 - 1234e-8) < 100000 ∧ ↑(seek 17 0 ((s - 46767e-9 * 2 ^ d) * 10000 - 1234e-8)) / 10000 ≤ max 0 (s - 46767e-9 * 2 ^ d) ∧ s + 46767e-9 * 2 ^ d ≤ (↑(seek 17 0 ((s - 46767e-9 * 2 ^ d) * 10000 - 1234e-8)) + 2 ^ d) / 10000
  --> ⊢ tb d (seek 17 0 ((s - 46767e-9 * 2 ^ d) * 10000 - 1234e-8)) t A ≤ ee t A r
  · exact tbl H h o _ _ (c.2.2.1.trans p) (by linarith [c.2.2.2])
  --> c : ¬(d < 13 ∧ seek 17 0 ((s - 46767e-9 * 2 ^ d) * 10000 - 1234e-8) < 100000 ∧ ↑(seek 17 0 ((s - 46767e-9 * 2 ^ d) * 10000 - 1234e-8)) / 10000 ≤ max 0 (s - 46767e-9 * 2 ^ d) ∧ s + 46767e-9 * 2 ^ d ≤ (↑(seek 17 0 ((s - 46767e-9 * 2 ^ d) * 10000 - 1234e-8)) + 2 ^ d) / 10000)
  --> ⊢ low t A (max 0 (s - 46767e-9 * 2 ^ d)) (s + 46767e-9 * 2 ^ d) ≤ ee t A r
  · exact lowl H h o (le_max_left _ _) p (by linarith)
lemma treel (t) (p:Space) (o:∀A,0<‖p-RR A‖) (d:ℕ) : ∀x y z,tree d t x y z=0 → |p 0-x|≤0.000027*2^d → |p 1-y|≤0.000027*2^d → |p 2-z|≤0.000027*2^d → goal t≤∑A∈range 7,ee t A ‖p-RR A‖ := by
  induction d using Nat.strong_induction_on with | _ d ih
  --> ih : ∀ m < d, ∀ (x y z : ℝ), tree m t x y z = 0 → |p.ofLp 0 - x| ≤ 27e-6 * 2 ^ m → |p.ofLp 1 - y| ≤ 27e-6 * 2 ^ m → |p.ofLp 2 - z| ≤ 27e-6 * 2 ^ m → goal t ≤ ∑ A ∈ range 7, ee t A ‖p - RR A‖
  intro x y z h a b c
  --> x y z : ℝ;  h : tree d t x y z = 0;  a : |p.ofLp 0 - x| ≤ 27e-6 * 2 ^ d
  --> b : |p.ofLp 1 - y| ≤ 27e-6 * 2 ^ d;  c : |p.ofLp 2 - z| ≤ 27e-6 * 2 ^ d
  rw [tree] at h
  --> h : (if goal t ≤ ∑ A ∈ range 7, look t A d √((x - XX A 0) ^ 2 + (y - XX A 1) ^ 2 + (z - XX A 2) ^ 2) then 0 else if d = 0 then 1 else ∑ i ∈ range 2, ∑ j ∈ range 2, ∑ k ∈ range 2, tree (d - 1) t (x + sg i * 27e-6 * 2 ^ (d - 1)) (y + sg j * 27e-6 * 2 ^ (d - 1)) (z + sg k * 27e-6 * 2 ^ (d - 1))) = 0
  split_ifs at h with k l
  --> k : goal t ≤ ∑ A ∈ range 7, look t A d √((x - XX A 0) ^ 2 + (y - XX A 1) ^ 2 + (z - XX A 2) ^ 2)
  --> h : 0 = 0
  · refine k.trans (sum_le_sum fun A m=>lookl H (mem_range.1 m) (o A) ?_)
    --> A : ℕ;  m : A ∈ range 7
    --> ⊢ |‖p - RR A‖ - √((x - XX A 0) ^ 2 + (y - XX A 1) ^ 2 + (z - XX A 2) ^ 2)| ≤ 46767e-9 * 2 ^ d
    have e := abs_norm_sub_norm_le (p-RR A) (!₂[x,y,z]-RR A)
    --> e : |‖p - RR A‖ - ‖!₂[x, y, z] - RR A‖| ≤ ‖p - RR A - (!₂[x, y, z] - RR A)‖
    rw [sub_sub_sub_cancel_right,nrm (!₂[x,y,z]-RR A)] at e
    --> e : |‖p - RR A‖ - √((!₂[x, y, z] - RR A).ofLp 0 ^ 2 + (!₂[x, y, z] - RR A).ofLp 1 ^ 2 + (!₂[x, y, z] - RR A).ofLp 2 ^ 2)| ≤ ‖p - !₂[x, y, z]‖
    refine le_trans e ?_
    --> ⊢ ‖p - !₂[x, y, z]‖ ≤ 46767e-9 * 2 ^ d
    rw [nrm,sqrt_le_left (by positivity)]
    --> ⊢ (p - !₂[x, y, z]).ofLp 0 ^ 2 + (p - !₂[x, y, z]).ofLp 1 ^ 2 + (p - !₂[x, y, z]).ofLp 2 ^ 2 ≤ (46767e-9 * 2 ^ d) ^ 2
    change (p 0-x)^2+(p 1-y)^2+(p 2-z)^2≤_
    --> ⊢ (p.ofLp 0 - x) ^ 2 + (p.ofLp 1 - y) ^ 2 + (p.ofLp 2 - z) ^ 2 ≤ (46767e-9 * 2 ^ d) ^ 2
    have s {u v:ℝ} (h:|u|≤v) := sq_le_sq' (abs_le.1 h).1 (abs_le.1 h).2
    --> s : ∀ {u v : ℝ}, |u| ≤ v → u ^ 2 ≤ v ^ 2
    nlinarith only [s a,s b,s c,sq_nonneg ((2:ℝ)^d)]
  --> k : ¬goal t ≤ ∑ A ∈ range 7, look t A d √((x - XX A 0) ^ 2 + (y - XX A 1) ^ 2 + (z - XX A 2) ^ 2)
  --> l : ¬d = 0
  --> h : ∑ i ∈ range 2, ∑ j ∈ range 2, ∑ k ∈ range 2, tree (d - 1) t (x + sg i * 27e-6 * 2 ^ (d - 1)) (y + sg j * 27e-6 * 2 ^ (d - 1)) (z + sg k * 27e-6 * 2 ^ (d - 1)) = 0
  · have s {u v:ℝ} (h:|u-v|≤0.000027*2^d) : ∃i∈range 2,|u-(v+sg i*0.000027*2^(d-1))|≤0.000027*2^(d-1) := by
      rw [←mul_pow_sub_one l,abs_le] at h
      --> h : -(27e-6 * (2 * 2 ^ (d - 1))) ≤ u - v ∧ u - v ≤ 27e-6 * (2 * 2 ^ (d - 1))
      rcases le_total u v with q|q
      --> q : u ≤ v
      · refine ⟨0,by simp,?_⟩;rw [show sg 0= -1 from rfl,abs_le];/-> ⊢ -(27e-6 * 2 ^ (d - 1)) ≤ u - (v + -1 * 27e-6 * 2 ^ (d - 1)) ∧ u - (v + -1 * 27e-6 * 2 ^ (d - 1)) ≤ 27e-6 * 2 ^ (d - 1) -/ constructor <;> linarith
      --> q : v ≤ u
      · refine ⟨1,by simp,?_⟩;rw [show sg 1=1 from rfl,abs_le];/-> ⊢ -(27e-6 * 2 ^ (d - 1)) ≤ u - (v + 1 * 27e-6 * 2 ^ (d - 1)) ∧ u - (v + 1 * 27e-6 * 2 ^ (d - 1)) ≤ 27e-6 * 2 ^ (d - 1) -/ constructor <;> linarith
    obtain ⟨i,I,a⟩ := s a
    --> i : ℕ;  I : i ∈ range 2;  a : |p.ofLp 0 - (x + sg i * 27e-6 * 2 ^ (d - 1))| ≤ 27e-6 * 2 ^ (d - 1)
    obtain ⟨j,J,b⟩ := s b
    --> j : ℕ;  J : j ∈ range 2;  b : |p.ofLp 1 - (y + sg j * 27e-6 * 2 ^ (d - 1))| ≤ 27e-6 * 2 ^ (d - 1)
    obtain ⟨k,K,c⟩ := s c
    --> k : ℕ;  K : k ∈ range 2;  c : |p.ofLp 2 - (z + sg k * 27e-6 * 2 ^ (d - 1))| ≤ 27e-6 * 2 ^ (d - 1)
    simp only [sum_eq_zero_iff] at h
    --> h : ∀ i ∈ range 2, ∀ i_1 ∈ range 2, ∀ i_2 ∈ range 2, tree (d - 1) t (x + sg i * 27e-6 * 2 ^ (d - 1)) (y + sg i_1 * 27e-6 * 2 ^ (d - 1)) (z + sg i_2 * 27e-6 * 2 ^ (d - 1)) = 0
    exact ih _ (by omega) _ _ _ (h i I j J k K) a b c
lemma farl {A t} (h:A<7) {r:ℝ} (o:4000≤r) : far t A≤ee t A r := by
  obtain ⟨h1,h2,h3,h4,h5,-,-,h6,-⟩ := H.2.2.1 A h
  --> h1 : 1e-3 ≤ pa A;  h2 : 0 ≤ pb A;  h3 : 0 ≤ pc A;  h4 : 0 < th A;  h5 : 0 < zz A;  h6 : cc A ≤ 30
  have r0 : 0<r := by linarith
  have w : 0≤wt A r := by unfold wt;positivity
  have i : 1/r≤1/4000 := by gcongr
  unfold far ee;split_ifs
  --> h✝ : t = 0  ⊢ -20 * wt A 4000 ≤ -20 * wt A r
  · linarith [wta H h (by norm_num) o]
  --> h✝ : ¬t = 0
  --> ⊢ -ZZ A / 4000 + ∑ j ∈ range 4, ml (qq (A * 4 + j)) 0 1e-3 ≤ (wt A r * zz A - ZZ A) * (1 / r) + ∑ j ∈ range 4, qq (A * 4 + j) * softCoulomb (mu (A * 4 + j)) r + br A r * wt A r
  refine le_add_of_le_of_nonneg (add_le_add ?_ (sum_le_sum fun j _=>mll (softCoulomb_nonneg (mu0 _) _) ((softCoulomb_le _ r0).trans (by linarith)))) (mul_nonneg ?_ w)
  --> ⊢ -ZZ A / 4000 ≤ (wt A r * zz A - ZZ A) * (1 / r)
  · have : 0≤ZZ A := by unfold ZZ;/-> ⊢ 0 ≤ if A = 0 then 9 else if A = 1 then 6 else if A = 2 then 7 else if A = 3 then 9 else if A = 4 then 1 else if A = 5 then 1 else 1 -/ split_ifs <;> norm_num
    have : 0≤wt A r*zz A*(1/r) := by positivity
    nlinarith
  --> ⊢ 0 ≤ br A r
  have s : 16000000≤r^2 := by nlinarith
  have : 0≤pb A*r^2 := by positivity
  have : 0≤pc A*(r^2)^2 := by positivity
  have a : 0.001≤dp A (r^2) := by unfold dp;/-> ⊢ 1e-3 ≤ pa A + 2 * pb A * r ^ 2 + 3 * pc A * (r ^ 2) ^ 2 -/ linarith
  have b : r^2*ddp A (r^2)≤2*dp A (r^2) := by unfold dp ddp;/-> ⊢ r ^ 2 * (2 * pb A + 6 * pc A * r ^ 2) ≤ 2 * (pa A + 2 * pb A * r ^ 2 + 3 * pc A * (r ^ 2) ^ 2) -/ linarith
  have c : 16000≤r^2*dp A (r^2) := by nlinarith only [s,a]
  unfold br;/-> ⊢ 0 ≤ 2 * r ^ 2 * dp A (r ^ 2) ^ 2 - 3 * dp A (r ^ 2) - 2 * r ^ 2 * ddp A (r ^ 2) - cc A -/ nlinarith only [a,b,c,h6]
lemma ptw (t) (h:t<2) : ∀ᵐ p:Space,goal t≤∑A∈range 7,ee t A ‖p-RR A‖ := by
  filter_upwards [ae_all_iff.2 fun A=>volume.ae_ne (RR A)] with p o
  --> p : Space;  o : ∀ (i : ℕ), p ≠ RR i
  obtain ⟨a,b⟩ := H.2.2.2.1 t h
  --> a : goal t ≤ ∑ A ∈ range 7, far t A;  b : tree 28 t 0 0 0 = 0
  rcases le_total ‖p‖ 5000 with k|k
  --> k : ‖p‖ ≤ 5000
  · have s (i) : |p i-0|≤0.000027*2^28 := by
      rw [sub_zero];/-> ⊢ |p.ofLp i| ≤ 27e-6 * 2 ^ 28 -/ exact (PiLp.norm_apply_le p i).trans (k.trans (by norm_num))
    exact treel H t p (fun A=>norm_pos_iff.2 (sub_ne_zero.2 (o A))) 28 0 0 0 b (s _) (s _) (s _)
  --> k : 5000 ≤ ‖p‖
  refine a.trans (sum_le_sum fun A m=>farl H (mem_range.1 m) ?_)
  --> A : ℕ;  m : A ∈ range 7  ⊢ 4000 ≤ ‖p - RR A‖
  have : ‖RR A‖≤10 := by
    rw [nrm,sqrt_le_left (by norm_num)]
    --> ⊢ (RR A).ofLp 0 ^ 2 + (RR A).ofLp 1 ^ 2 + (RR A).ofLp 2 ^ 2 ≤ 10 ^ 2
    change XX A 0^2+XX A 1^2+XX A 2^2≤_
    --> ⊢ XX A 0 ^ 2 + XX A 1 ^ 2 + XX A 2 ^ 2 ≤ 10 ^ 2
    have := mem_range.1 m
    --> this : A < 7
    interval_cases A <;> norm_num [XX]
  linarith [norm_sub_norm_le p (RR A)]
end
end
end

-- Module L
section
section
open QM Numerics Finset Real Filter Topology
noncomputable section
def ch (A:ℕ) (x:Space) := exp (-pp A (‖x-RR A‖^2))
@[fun_prop] lemma chs (A) : ContDiff ℝ (⊤:ℕ∞) (ch A) := by
  have : ContDiff ℝ (⊤:ℕ∞) fun s=>exp (-pp A s) := by unfold pp;/-> ⊢ ContDiff ℝ ↑⊤ fun s => rexp (-(pa A * s + pb A * s ^ 2 + pc A * s ^ 3)) -/ fun_prop
  exact this.comp ((contDiff_id.sub contDiff_const).norm_sq ℝ)
lemma tm {f g:Space→ℝ} (h:ContDiff ℝ (⊤:ℕ∞) f) (k:Test g) : Test fun x=>f x*g x := ⟨h.mul k.1,k.2.mul_left⟩
lemma dn (c x:Space) : DifferentiableAt ℝ (fun y=>‖y-c‖^2) x := (differentiableAt_id.sub_const c).norm_sq ℝ
lemma de (A s) : HasDerivAt (fun s=>exp (-pp A s)) (exp (-pp A s)* -dp A s) s := by
  refine (HasDerivAt.fun_neg ?_).exp
  --> ⊢ HasDerivAt (pp A) (dp A s) s
  exact ((((hasDerivAt_id s).const_mul (pa A)).add ((hasDerivAt_pow 2 s).const_mul (pb A))).add ((hasDerivAt_pow 3 s).const_mul (pc A))).congr_deriv (by simp [dp];/-> ⊢ pa A + pb A * (2 * s) + pc A * (3 * s ^ 2) = pa A + 2 * pb A * s + 3 * pc A * s ^ 2 -/ ring)
lemma lch (A x) : ∑k,pd (unit k) (pd (unit k) (ch A)) x=2*(br A ‖x-RR A‖+cc A)*ch A x := by
  have d (s) : HasDerivAt (dp A) (ddp A s) s :=
    ((((hasDerivAt_id s).const_mul (2*pb A)).const_add (pa A)).add ((hasDerivAt_pow 2 s).const_mul (3*pc A))).congr_deriv (by simp [ddp];/-> s : ℝ  ⊢ 3 * pc A * (2 * s) = 6 * pc A * s -/ ring)
  have a (k) : pd (unit k) (ch A)=fun x=>(exp (-pp A (‖x-RR A‖^2))* -dp A (‖x-RR A‖^2))*(2*(x k-RR A k)) := by
    ext x;rw [←pd_norm_sq];/-> ⊢ pd (unit k) (ch A) x = … * pd (unit k) (fun y => ‖y - RR A‖ ^ 2) x -/ exact pd_comp (de A _) (dn _ x)
  have e := (de A (‖x-RR A‖^2)).fun_mul (d _).fun_neg
  --> e : HasDerivAt (fun i => rexp (-pp A i) * -dp A i) (rexp (-pp A (‖x - RR A‖ ^ 2)) * -dp A (‖x - RR A‖ ^ 2) * -dp A (‖x - RR A‖ ^ 2) + rexp (-pp A (‖x - RR A‖ ^ 2)) * -ddp A (‖x - RR A‖ ^ 2)) (‖x - RR A‖ ^ 2)
  have b (k) : pd (unit k) (pd (unit k) (ch A)) x=ch A x*(4*(dp A (‖x-RR A‖^2)^2-ddp A (‖x-RR A‖^2))*(x k-RR A k)^2-2*dp A (‖x-RR A‖^2)) := by
    have z := e.differentiableAt.comp x (dn (RR A) x)
    --> z : DifferentiableAt ℝ ((fun i => rexp (-pp A i) * -dp A i) ∘ fun y => ‖y - RR A‖ ^ 2) x
    rw [a,pd_mul (by exact z) (by fun_prop),pd_comp (f:=fun y=>‖y-RR A‖^2) e (dn _ x),pd_norm_sq,pd_const_mul,pd_sub (by fun_prop) (by fun_prop),pd_coord,pd_const]
    --> ⊢ (rexp (-pp A (‖x - RR A‖ ^ 2)) * -dp A (‖x - RR A‖ ^ 2) * -dp A (‖x - RR A‖ ^ 2) + rexp (-pp A (‖x - RR A‖ ^ 2)) * -ddp A (‖x - RR A‖ ^ 2)) * (2 * (x.ofLp k - (RR A).ofLp k)) * (2 * (x.ofLp k - (RR A).ofLp k)) + rexp (-pp A (‖x - RR A‖ ^ 2)) * -dp A (‖x - RR A‖ ^ 2) * (2 * ((if k = k then 1 else 0) - 0)) = …
    simp only [ch,if_true];/-> ⊢ … + … * (2 * (1 - 0)) = rexp (-pp A (‖x - RR A‖ ^ 2)) * … -/ ring
  have n : ‖x-RR A‖^2=∑k,(x k-RR A k)^2 := by simp [EuclideanSpace.norm_sq_eq]
  simp only [b,←mul_sum,sum_sub_distrib,←n,br];simp;/-> ⊢ ch A x * (4 * (dp A (‖x - RR A‖ ^ 2) ^ 2 - ddp A (‖x - RR A‖ ^ 2)) * ‖x - RR A‖ ^ 2 - 2 * (3 * dp A (‖x - RR A‖ ^ 2))) = 2 * (2 * ‖x - RR A‖ ^ 2 * dp A (‖x - RR A‖ ^ 2) ^ 2 - 3 * dp A (‖x - RR A‖ ^ 2) - 2 * ‖x - RR A‖ ^ 2 * ddp A (‖x - RR A‖ ^ 2)) * ch A x -/ ring
lemma mom (c:Space) {z:ℝ} (h:0<z) (n:ℕ) : ∫x,‖x-c‖^n*exp (-z*‖x-c‖)^2=4*π*((1/(2*z))^(n+3)*(n+2).factorial) := by
  have e : (fun x:Space=>‖x-c‖^n*exp (-z*‖x-c‖)^2)=ᵐ[volume] fun x=>‖x-c‖^n*exp (-z*‖x-c‖)^2*‖x-c‖/‖x-c‖ := by
    filter_upwards [volume.ae_ne c] with x o
    --> x : Space;  o : x ≠ c
    --> ⊢ ‖x - c‖ ^ n * rexp (-z * ‖x - c‖) ^ 2 = ‖x - c‖ ^ n * rexp (-z * ‖x - c‖) ^ 2 * ‖x - c‖ / ‖x - c‖
    rw [mul_div_cancel_right₀ _ (norm_ne_zero_iff.2 (sub_ne_zero.2 o))]
  rw [integral_congr_ae e,newton_shells (ρ:=fun r=>r^n*exp (-z*r)^2*r) (by fun_prop) c c (Integrable.congr (by fun_prop (disch:=positivity)) e)]
  --> ⊢ ∫ (r : ℝ) in Set.Ioi 0, 4 * π * r ^ 2 * (r ^ n * rexp (-z * r) ^ 2 * r) / max r ‖c - c‖ = …
  have g := integral_rpow_mul_exp_neg_mul_Ioi (a:=(n+2:ℕ)+1) (r:=2*z) (by positivity) (by positivity)
  --> g : ∫ (t : ℝ) in Set.Ioi 0, t ^ (↑(n + 2) + 1 - 1) * rexp (-(2 * z * t)) = (1 / (2 * z)) ^ (↑(n + 2) + 1) * Gamma (↑(n + 2) + 1)
  rw [Real.Gamma_nat_eq_factorial,add_sub_cancel_right,←Nat.cast_succ] at g
  --> g : ∫ (t : ℝ) in Set.Ioi 0, t ^ ↑(n + 2) * rexp (-(2 * z * t)) = (1 / (2 * z)) ^ ↑(n + 2).succ * ↑(n + 2).factorial
  simp only [rpow_natCast] at g
  --> g : ∫ (t : ℝ) in Set.Ioi 0, t ^ (n + 2) * rexp (-(2 * z * t)) = (1 / (2 * z)) ^ (n + 2).succ * ↑(n + 2).factorial
  erw [←g,←integral_const_mul]
  --> ⊢ … = ∫ (a : ℝ) in Set.Ioi 0, 4 * π * (a ^ (n + 2) * rexp (-(2 * z * a)))
  refine setIntegral_congr_fun measurableSet_Ioi fun r (o:0<r)=>?_
  --> r : ℝ;  o : 0 < r
  --> ⊢ 4 * π * r ^ 2 * (r ^ n * rexp (-z * r) ^ 2 * r) / max r ‖c - c‖ = 4 * π * (r ^ (n + 2) * rexp (-(2 * z * r)))
  simp only [sub_self,norm_zero,max_eq_left o.le]
  --> ⊢ 4 * π * r ^ 2 * (r ^ n * rexp (-z * r) ^ 2 * r) / r = 4 * π * (r ^ (n + 2) * rexp (-(2 * z * r)))
  rw [show -(2*z*r)= -z*r+ -z*r by ring,exp_add];field_simp;/-> ⊢ r ^ 2 * r ^ n = r ^ (n + 2) -/ ring
def loc (A:ℕ) (f:Space→ℝ) (x:Space) := wt A ‖x-RR A‖*(gradSq f x/2-(br A ‖x-RR A‖+zz A/‖x-RR A‖)*f x^2)
lemma loce (A) {f} (h:Test f) : Integrable (loc A f) ∧ ∫x,loc A f x=th A*(form₁ (fun x=> -zz A/‖x-RR A‖) (fun x=>ch A x*f x) (fun x=>ch A x*f x)+cc A*∫x,(ch A x*f x)^2) := by
  have g := tm (chs A) h
  --> g : Test fun x => ch A x * f x
  have s {u:Space→ℝ} (h:ContDiff ℝ (⊤:ℕ∞) u) (v) : ContDiff ℝ (⊤:ℕ∞) (pd v u) := (h.fderiv_right (by simp)).clm_apply contDiff_const
  have a (k) := (show Test fun x=>pd (unit k) f x^2 by fun_prop).integrable_mul ((chs A).pow 2).continuous
  --> a : ∀ (k : Fin 3), Integrable (fun x => ch A x ^ 2 * pd (unit k) f x ^ 2) volume
  have b (k) := (show Test fun x=>f x^2 by fun_prop).integrable_mul ((chs A).mul (s (s (chs A) (unit k)) (unit k))).continuous
  --> b : ∀ (k : Fin 3), Integrable (fun x => ch A x * pd (unit k) (pd (unit k) (ch A)) x * f x ^ 2) volume
  let K := fun x=>∑k,(ch A x^2*pd (unit k) f x^2-ch A x*pd (unit k) (pd (unit k) (ch A)) x*f x^2)
  have i : Integrable K := integrable_finsetSum _ fun k _=>(a k).sub (b k)
  have j : ∫x,K x=∫x,gradSq (fun x=>ch A x*f x) x := by
    unfold K gradSq
    --> ⊢ ∫ (x : Space), ∑ k, (ch A x ^ 2 * pd (unit k) f x ^ 2 - ch A x * pd (unit k) (pd (unit k) (ch A)) x * f x ^ 2) = ∫ (x : Space), ∑ k, pd (unit k) (fun x => ch A x * f x) x ^ 2
    rw [integral_finsetSum _ (fun k _=>by exact (a k).sub (b k)),integral_finsetSum _ (fun k _=>by exact ((g.pd _).pow 2).integrable)]
    --> ⊢ ∑ i, ∫ (a : Space), ch A a ^ 2 * pd (unit i) f a ^ 2 - ch A a * pd (unit i) (pd (unit i) (ch A)) a * f a ^ 2 = ∑ i, ∫ (a : Space), pd (unit i) (fun x => ch A x * f x) a ^ 2
    exact sum_congr rfl fun k _=>by rw [integral_sub (a k) (b k),integral_pd_mul_sq (chs A) h]
  obtain ⟨u,U⟩ : ∃u:Space→ℝ,∀x,ch A x*f x=u x := ⟨_,fun _=>rfl⟩
  have e : loc A f=fun x=>th A*(K x/2+ -zz A/‖x-RR A‖*u x^2+cc A*u x^2) := by
    ext x;simp only [K,sum_sub_distrib,←sum_mul,←mul_sum,lch,←U];simp only [loc,wt,ch,gradSq];ring
  simp only [U] at g j ⊢
  --> g : Test fun x => u x;  j : ∫ (x : Space), K x = ∫ (x : Space), gradSq (fun x => u x) x
  --> ⊢ Integrable (loc A f) volume ∧ ∫ (x : Space), loc A f x = th A * ((form₁ (fun x => -zz A / ‖x - RR A‖) (fun x => u x) fun x => u x) + cc A * ∫ (x : Space), u x ^ 2)
  clear_value K
  have i2 := i.div_const 2
  --> i2 : Integrable (fun x => K x / 2) volume
  have i3 : Integrable fun x=> -zz A/‖x-RR A‖*u x^2 := by fun_prop
  have i4 : Integrable fun x=>cc A*u x^2 := by fun_prop
  rw [e];refine ⟨((i2.add i3).add i4).const_mul _,?_⟩
  --> ⊢ ∫ (x : Space), (fun x => th A * (K x / 2 + -zz A / ‖x - RR A‖ * u x ^ 2 + cc A * u x ^ 2)) x = …
  rw [integral_const_mul,integral_add (by exact i2.add i3) i4,integral_add i2 i3,integral_div,j,integral_const_mul,form₁_self (by fun_prop) g.trial]
def VS (x:Space) := ∑a∈range 28,qq a*softCoulomb (mu a) ‖x-RR (a/4)‖
@[fun_prop] lemma wVS : Weight VS := by unfold VS;/-> ⊢ Weight fun x => ∑ a ∈ range 28, qq a * softCoulomb (mu a) ‖x - RR (a / 4)‖ -/ fun_prop
variable (H:P.Facts)
include H
lemma atomL {A} (h:A<7) {f:Fin 17→Space→ℝ} (F:AreOrbitals f) : -cost A≤∑i,∫x,loc A (f i) x := by
  obtain ⟨h1,h2,h3,h4,h5,h6,h7,-⟩ := H.2.2.1 A h
  --> h1 : 1e-3 ≤ pa A;  h2 : 0 ≤ pb A;  h3 : 0 ≤ pc A;  h4 : 0 < th A;  h5 : 0 < zz A;  h6 : 0 ≤ p1 A
  --> h7 : p1 A ≤ 1
  have a0 : 0≤pa A := by linarith
  have T (i) : Test (f i) := ⟨(F.1 i).1,(F.1 i).2⟩
  let u := fun x=>exp (-zz A*‖x-RR A‖)*ch A x
  have uc : Continuous u := Continuous.mul (by fun_prop) (chs A).continuous
  let m := fun (n:ℕ) (x:Space)=>‖x-RR A‖^n*exp (-zz A*‖x-RR A‖)^2
  have M (n) : Integrable (m n) := by unfold m;/-> ⊢ Integrable (fun x => ‖x - RR A‖ ^ n * rexp (-zz A * ‖x - RR A‖) ^ 2) volume -/ fun_prop (disch:=positivity)
  have b (x) : u x^2≤ m 0 x-2*pa A*m 2 x+2*pa A^2*m 4 x := by
    have q (t:ℝ) (o:0≤t) : exp (-t)≤1-t+t^2/2 := by
      rw [exp_neg,inv_le_iff_one_le_mul₀ (exp_pos _)]
      --> ⊢ 1 ≤ (1 - t + t ^ 2 / 2) * rexp t
      have : 0≤1-t+t^2/2 := by nlinarith only [sq_nonneg (t-1)]
      nlinarith only [mul_le_mul_of_nonneg_left (quadratic_le_exp_of_nonneg o) this,sq_nonneg (t^2)]
    have : ch A x^2≤exp (-(2*pa A*‖x-RR A‖^2)) := by
      rw [sq,ch,←exp_add,exp_le_exp,pp]
      --> ⊢ -(pa A * ‖x - RR A‖ ^ 2 + pb A * (‖x - RR A‖ ^ 2) ^ 2 + pc A * (‖x - RR A‖ ^ 2) ^ 3) + -(pa A * ‖x - RR A‖ ^ 2 + pb A * (‖x - RR A‖ ^ 2) ^ 2 + pc A * (‖x - RR A‖ ^ 2) ^ 3) ≤ -(2 * pa A * ‖x - RR A‖ ^ 2)
      have : 0≤pb A*(‖x-RR A‖^2)^2+pc A*(‖x-RR A‖^2)^3 := by positivity
      linarith
    have := mul_le_mul_of_nonneg_left (this.trans (q _ (by positivity))) (sq_nonneg (exp (-zz A*‖x-RR A‖)))
    --> this : rexp (-zz A * ‖x - RR A‖) ^ 2 * ch A x ^ 2 ≤ rexp (-zz A * ‖x - RR A‖) ^ 2 * (1 - 2 * pa A * ‖x - RR A‖ ^ 2 + (2 * pa A * ‖x - RR A‖ ^ 2) ^ 2 / 2)
    simp only [u,m];/-> ⊢ (rexp (-zz A * ‖x - RR A‖) * ch A x) ^ 2 ≤ ‖x - RR A‖ ^ 0 * rexp (-zz A * ‖x - RR A‖) ^ 2 - 2 * pa A * (‖x - RR A‖ ^ 2 * rexp (-zz A * ‖x - RR A‖) ^ 2) + 2 * pa A ^ 2 * (‖x - RR A‖ ^ 4 * rexp (-zz A * ‖x - RR A‖) ^ 2) -/ linarith
  have i1 := (M 2).const_mul (2*pa A)
  --> i1 : Integrable (fun x => 2 * pa A * m 2 x) volume
  have i2 := (M 4).const_mul (2*pa A^2)
  --> i2 : Integrable (fun x => 2 * pa A ^ 2 * m 4 x) volume
  have i3 := ((M 0).sub i1).add i2
  --> i3 : Integrable ((m 0 - fun x => 2 * pa A * m 2 x) + fun x => 2 * pa A ^ 2 * m 4 x) volume
  have I : Integrable fun x=>u x^2 := i3.mono' (uc.pow 2).aestronglyMeasurable (.of_forall fun x=>by rw [norm_of_nonneg (sq_nonneg _)];/-> x : Space  ⊢ u x ^ 2 ≤ ((m 0 - fun x => 2 * pa A * m 2 x) + fun x => 2 * pa A ^ 2 * m 4 x) x -/ exact b x)
  have B := (QM.bessel univ (fun i _=>(T i).memLp) (fun i _ j _=>F.2 i j) ((memLp_two_iff_integrable_sq uc.aestronglyMeasurable).2 I)).trans (integral_mono I i3 b)
  --> B : ∑ i, (∫ (x : Space), f i x * u x) ^ 2 ≤ ∫ (x : Space), ((m 0 - fun x => 2 * pa A * m 2 x) + fun x => 2 * pa A ^ 2 * m 4 x) x
  rw [integral_add' ((M 0).sub i1) i2,integral_sub' (M 0) i1,integral_const_mul,integral_const_mul] at B
  --> B : … ≤ ((∫ (a : Space), m 0 a) - 2 * pa A * ∫ (a : Space), m 2 a) + 2 * pa A ^ 2 * ∫ (a : Space), m 4 a
  simp only [m,mom _ h5] at B
  --> B : … ≤ 4 * π * ((1 / (2 * zz A)) ^ (0 + 3) * ↑(0 + 2).factorial) - 2 * pa A * (4 * π * ((1 / (2 * zz A)) ^ (2 + 3) * ↑(2 + 2).factorial)) + 2 * pa A ^ 2 * (4 * π * ((1 / (2 * zz A)) ^ (4 + 3) * ↑(4 + 2).factorial))
  have k (i) : -(th A*p1 A*(3*zz A^5/(8*π))*(∫x,f i x*u x)^2)≤∫x,loc A (f i) x := by
    have g := tm (chs A) (T i)
    --> g : Test fun x => ch A x * f i x
    have a := hydrogen_gap h5 (RR A) g
    --> a : (-zz A ^ 2 / 8 * ∫ (x : Space), (ch A x * f i x) ^ 2) - 3 * zz A ^ 5 / (8 * π) * (∫ (x : Space), rexp (-zz A * ‖x - RR A‖) * (ch A x * f i x)) ^ 2 ≤ form₁ (fun x => -zz A / ‖x - RR A‖) (fun x => ch A x * f i x) fun x => ch A x * f i x
    have b := hydrogen_shells h5 (RR A) 0 g
    --> b : (bohrLevel (zz A) 0 * ∫ (x : Space), (ch A x * f i x) ^ 2) - ∑ q ∈ hydrogenShells 0, (bohrLevel (zz A) 0 - bohrLevel (zz A) (q.2.2 + q.1)) * (∫ (x : Space), hydrogenState (zz A) q (x - RR A) * (ch A x * f i x)) ^ 2 ≤ form₁ (fun x => -zz A / ‖x - RR A‖) (fun x => ch A x * f i x) fun x => ch A x * f i x
    simp only [sum_hydrogenShells,sum_range_zero,bohrLevel,Nat.cast_zero,zero_add,div_one] at b
    --> b : (-zz A ^ 2 / 2 * ∫ (x : Space), (ch A x * f i x) ^ 2) - 0 ≤ …
    have e (x) : f i x*u x=exp (-zz A*‖x-RR A‖)*(ch A x*f i x) := by unfold u;/-> ⊢ f i x * (rexp (-zz A * ‖x - RR A‖) * ch A x) = rexp (-zz A * ‖x - RR A‖) * (ch A x * f i x) -/ ring
    simp only [(loce A (T i)).2,e,cc]
    --> ⊢ -(… * (∫ (x : Space), rexp (-zz A * ‖x - RR A‖) * (ch A x * f i x)) ^ 2) ≤ th A * ((form₁ (fun x => -zz A / ‖x - RR A‖) (fun x => ch A x * f i x) fun x => ch A x * f i x) + zz A ^ 2 * ((1 - p1 A) / 2 + p1 A / 8) * ∫ (x : Space), (ch A x * f i x) ^ 2)
    linarith only [mul_le_mul_of_nonneg_left a (mul_nonneg h4.le h6),mul_le_mul_of_nonneg_left b (mul_nonneg h4.le (sub_nonneg.2 h7))]
  refine le_trans ?_ (sum_le_sum fun i _=>k i)
  --> ⊢ -cost A ≤ ∑ i, -(th A * p1 A * (3 * zz A ^ 5 / (8 * π)) * (∫ (x : Space), f i x * u x) ^ 2)
  rw [sum_neg_distrib,←mul_sum,neg_le_neg_iff]
  --> ⊢ th A * p1 A * (3 * zz A ^ 5 / (8 * π)) * ∑ i, (∫ (x : Space), f i x * u x) ^ 2 ≤ cost A
  refine (mul_le_mul_of_nonneg_left B (by positivity)).trans_eq ?_
  --> ⊢ … * (4 * π * ((1 / (2 * zz A)) ^ (0 + 3) * ↑(0 + 2).factorial) - 2 * pa A * (4 * π * ((1 / (2 * zz A)) ^ (2 + 3) * ↑(2 + 2).factorial)) + 2 * pa A ^ 2 * (4 * π * ((1 / (2 * zz A)) ^ (4 + 3) * ↑(4 + 2).factorial))) = cost A
  norm_num [cost,Nat.factorial];field_simp;/-> ⊢ p1 A * 3 * 4 ^ 2 * (zz A ^ 2 * 2 ^ 2 * (zz A ^ 2 * 2 ^ 2 - pa A * 24) + pa A ^ 2 * 720) = p1 A * 2 ^ 6 * (zz A ^ 2 * (3 * zz A ^ 2 * 4 - 8 * pa A * 9) + 4 * pa A ^ 2 * 135) -/ ring
lemma spinL {f:Fin 17→Space→ℝ} (F:AreOrbitals f) : 17*rho-∑A∈range 7,cost A≤∑i,form₁ (fun x=>VN x+VS x) (f i) (f i) := by
  have k (i) : rho+∑A∈range 7,∫x,loc A (f i) x≤form₁ (fun x=>VN x+VS x) (f i) (f i) := by
    have T : Test (f i) := ⟨(F.1 i).1,(F.1 i).2⟩
    have e : rho=∫x,rho*(f i x*f i x) := by simp [integral_const_mul,F.2]
    have I := fun A (_:A∈range 7)=>(loce A T).1
    --> I : ∀ A ∈ range 7, Integrable (loc A (f i)) volume
    have J : Integrable fun x=>rho*(f i x*f i x) := by fun_prop
    rw [e,←integral_finsetSum _ I,←integral_add J (integrable_finsetSum _ I)]
    --> ⊢ ∫ (a : Space), rho * (f i a * f i a) + ∑ i_1 ∈ range 7, loc i_1 (f i) a ≤ …
    refine integral_mono_ae (J.add (integrable_finsetSum _ I)) (by fun_prop) ?_
    --> ⊢ (fun a => …) ≤ᵐ[volume] fun x => ∑ k, pd (unit k) (f i) x * pd (unit k) (f i) x / 2 + (fun x => VN x + VS x) x * (f i x * f i x)
    filter_upwards [ptw H 0 (by simp),ptw H 1 (by simp)] with x a b
    --> x : Space;  a : goal 0 ≤ ∑ A ∈ range 7, ee 0 A ‖x - RR A‖
    --> b : goal 1 ≤ ∑ A ∈ range 7, ee 1 A ‖x - RR A‖
    --> ⊢ rho * (f i x * f i x) + ∑ i_1 ∈ range 7, loc i_1 (f i) x ≤ … + (VN x + VS x) * (f i x * f i x)
    have g : 0≤gradSq (f i) x := by unfold gradSq;/-> ⊢ 0 ≤ ∑ k, pd (unit k) (f i) x ^ 2 -/ positivity
    have a := mul_le_mul_of_nonneg_left a g
    --> a : gradSq (f i) x * goal 0 ≤ gradSq (f i) x * ∑ A ∈ range 7, ee 0 A ‖x - RR A‖
    have b := mul_le_mul_of_nonneg_left b (sq_nonneg (f i x))
    --> b : f i x ^ 2 * goal 1 ≤ f i x ^ 2 * ∑ A ∈ range 7, ee 1 A ‖x - RR A‖
    simp only [goal,ee,if_true,one_ne_zero,if_false,loc,VN,VS,gradSq,Fin.sum_univ_three,sum_range_succ,sum_range_zero,Nat.reduceMul,Nat.reduceAdd,Nat.reduceDiv] at a b ⊢
    --> a : (pd (unit 0) (f i) x ^ 2 + pd (unit 1) (f i) x ^ 2 + pd (unit 2) (f i) x ^ 2) * -20 ≤ (pd (unit 0) (f i) x ^ 2 + pd (unit 1) (f i) x ^ 2 + pd (unit 2) (f i) x ^ 2) * (0 + -20 * wt 0 ‖x - RR 0‖ + -20 * wt 1 ‖x - RR 1‖ + -20 * wt 2 ‖x - RR 2‖ + -20 * wt 3 ‖x - RR 3‖ + -20 * wt 4 ‖x - RR 4‖ + -20 * wt 5 ‖x - RR 5‖ + -20 * wt 6 ‖x - RR 6‖)
    --> ⊢ (long)
    linear_combination a/40+b
  have a := sum_le_sum fun i (_:i∈univ)=>k i
  --> a : ∑ i, (rho + ∑ A ∈ range 7, ∫ (x : Space), loc A (f i) x) ≤ ∑ i, form₁ (fun x => VN x + VS x) (f i) (f i)
  have b := sum_le_sum fun A h=>atomL H (mem_range.1 h) F
  --> b : ∑ i ∈ range 7, -cost i ≤ ∑ i ∈ range 7, ∑ i_1, ∫ (x : Space), loc i (f i_1) x
  rw [sum_add_distrib,sum_comm] at a
  --> a : ∑ x, rho + ∑ y ∈ range 7, ∑ x, ∫ (x_1 : Space), loc y (f x) x_1 ≤ …
  simp only [sum_neg_distrib,sum_const,card_univ,Fintype.card_fin,nsmul_eq_mul,Nat.cast_ofNat] at a b
  --> a : 17 * rho + … ≤ …
  --> b : -∑ x ∈ range 7, cost x ≤ ∑ i ∈ range 7, ∑ i_1, ∫ (x : Space), loc i (f i_1) x
  linarith
lemma lowerL {f g:Fin 17→Space→ℝ} (F:AreOrbitals f) (G:AreOrbitals g) : Numerics.lower≤hartreeFock nuclei f g := by
  have e {f:Fin 17→Space→ℝ} (F:AreOrbitals f) : ∃a:ℕ→Space→ℝ,Orbitals 17 a ∧ f=fun i:Fin 17=>a i := by
    refine ⟨fun i=>f (Fin.ofNat 17 i),⟨fun i _=>Test.trial ⟨(F.1 _).1,(F.1 _).2⟩,fun i I j J=>?_⟩,by simp⟩
    --> i : ℕ;  I : i < 17;  j : ℕ;  J : j < 17
    --> ⊢ ∫ (y : Space), f (Fin.ofNat 17 i) y * f (Fin.ofNat 17 j) y = if i = j then 1 else 0
    simp only [F.2,Fin.ext_iff,Fin.val_ofNat,Nat.mod_eq_of_lt I,Nat.mod_eq_of_lt J]
  obtain ⟨a,A,rfl⟩ := e F
  --> a : ℕ → Space → ℝ;  A : Orbitals 17 a;  F : AreOrbitals fun i => a ↑i
  --> ⊢ Numerics.lower ≤ hartreeFock nuclei (fun i => a ↑i) g
  obtain ⟨b,B,rfl⟩ := e G
  --> b : ℕ → Space → ℝ;  B : Orbitals 17 b;  G : AreOrbitals fun i => b ↑i
  --> ⊢ Numerics.lower ≤ hartreeFock nuclei (fun i => a ↑i) fun i => b ↑i
  rw [hfe A B]
  --> ⊢ Numerics.lower ≤ form (molecule 34 17 nuclei) (occupy 34 17 a b) (occupy 34 17 a b)
  let c := enuc-eref-34*(1/√(2*π*ww))
  let S : Particles 34 := ⟨fun _=>1,fun x=>c+∑i,(VN (x i)+VS (x i)),fun _=>True⟩
  have t : TwoBody S.potential c (fun x=>VN x+VS x) (fun _ _=>0) := {eq:=by simp [S],symm:=by simp}
  --> t : TwoBody S.potential c (fun x => VN x + VS x) fun x x_1 => 0
  have s := (elements_form (S:=S) (fun _=>rfl) t).single A B rfl
  simp only [mul_zero,integral_zero,sub_self,sum_const_zero,Finset.sum_range] at s
  --> s : form S (occupy 34 17 a b) (occupy 34 17 a b) = c + ∑ i, form₁ (fun x => VN x + VS x) (a ↑i) (a ↑i) + ∑ i, form₁ (fun x => VN x + VS x) (b ↑i) (b ↑i) + (0 + 0 + 0 + 0) / 2
  have T := (occupy_spec (N:=34) A B rfl).1
  --> T : Trial (occupy 34 17 a b)
  generalize occupy 34 17 a b=ψ at *
  --> ψ : Config 34 → ℝ;  s : form S ψ ψ = …;  T : Trial ψ
  --> ⊢ Numerics.lower ≤ form (molecule 34 17 nuclei) ψ ψ
  trans form S ψ ψ
  --> ⊢ Numerics.lower ≤ form S ψ ψ
  · rw [s,Numerics.lower];unfold c;/-> ⊢ enuc - eref - 34 * (1 / √(2 * π * ww)) + 34 * rho - 2 * ∑ A ∈ range 7, cost A ≤ enuc - eref - 34 * (1 / √(2 * π * ww)) + ∑ i, form₁ (fun x => VN x + VS x) (a ↑i) (a ↑i) + ∑ i, form₁ (fun x => VN x + VS x) (b ↑i) (b ↑i) + (0 + 0 + 0 + 0) / 2 -/ linarith only [spinL H F,spinL H G]
  --> ⊢ form S ψ ψ ≤ form (molecule 34 17 nuclei) ψ ψ
  have w : Weight S.potential := by simp only [S,VN,VS];/-> ⊢ Weight fun x => c + ∑ i, (-∑ a ∈ range 7, ZZ a / ‖x i - RR a‖ + ∑ a ∈ range 28, qq a * softCoulomb (mu a) ‖x i - RR (a / 4)‖) -/ fun_prop
  have w' : Weight (molecule 34 17 nuclei).potential := by apply Weight.molecule
  rw [form_self,form_self,energy_eq w T,energy_eq w' T]
  --> ⊢ ∑ i, (∫ (x : Config 34), gradSqOf i ψ x) / (2 * S.mass i) + ∫ (x : Fin 34 → Space), S.potential x * ψ x ^ 2 ≤ ∑ i, (∫ (x : Config 34), gradSqOf i ψ x) / (2 * (molecule 34 17 nuclei).mass i) + ∫ (x : Fin 34 → Space), (molecule 34 17 nuclei).potential x * ψ x ^ 2
  refine add_le_add le_rfl (integral_mono_ae (by fun_prop) (by fun_prop) ?_)
  --> ⊢ (fun x => S.potential x * ψ x ^ 2) ≤ᵐ[volume] fun x => (molecule 34 17 nuclei).potential x * ψ x ^ 2
  filter_upwards [ae_distinct] with x o
  --> x : Fin 34 → Space;  o : ∀ (i j : Fin 34), i ≠ j → x i ≠ x j
  --> ⊢ S.potential x * ψ x ^ 2 ≤ (molecule 34 17 nuclei).potential x * ψ x ^ 2
  refine mul_le_mul_of_nonneg_right ?_ (sq_nonneg _)
  --> ⊢ S.potential x ≤ (molecule 34 17 nuclei).potential x
  have k := (onsager_clouds x (w:=fun _=>ww) (fun _=>H.1) (range 28) qq (fun a=>RR (a/4)) (fun a h=>H.2.1 a (mem_range.1 h))).trans (sum_le_sum fun i _=>sum_le_sum fun j h=>softCoulomb_le _ (norm_pos_iff.2 (sub_ne_zero.2 (o i j (mem_Iio.1 h).ne'))))
  --> k : ∑ i, (∑ a ∈ range 28, qq a * softCoulomb (1 / √(ww + vv a)) ‖x i - RR (a / 4)‖ - 1 / √(2 * π * ww)) - (∑ a ∈ range 28, ∑ b ∈ range 28, qq a * softCoulomb (1 / √(vv a + vv b)) ‖RR (a / 4) - RR (b / 4)‖ * qq b) / 2 ≤ ∑ i, ∑ i_1 < i, 1 / ‖x i - x i_1‖
  have d (a b) : (if a=b then 0 else √(∑k∈range 3,(XX a k-XX b k)^2))=‖RR a-RR b‖ := by
    split_ifs with h
    --> h : a = b  ⊢ 0 = ‖RR a - RR b‖
    · simp [h]
    --> h : ¬a = b  ⊢ √(∑ k ∈ range 3, (XX a k - XX b k) ^ 2) = ‖RR a - RR b‖
    · rw [nrm];/-> ⊢ … = √((RR a - RR b).ofLp 0 ^ 2 + (RR a - RR b).ofLp 1 ^ 2 + (RR a - RR b).ofLp 2 ^ 2) -/ simp [sum_range_succ,RR]
  simp only [S,c,molecule,coulomb,vn,nrep,eref,d,sfe,VS,mu,sum_sub_distrib,sum_add_distrib,sum_neg_distrib,sum_const,card_univ,Fintype.card_fin,nsmul_eq_mul,Nat.cast_ofNat] at k ⊢
  --> k : ∑ x_1, ∑ a ∈ range 28, qq a * softCoulomb (1 / √(ww + vv a)) ‖x x_1 - RR (a / 4)‖ - 34 * (1 / √(2 * π * ww)) - … ≤ ∑ i, ∑ i_1 < i, 1 / ‖x i - x i_1‖
  --> ⊢ enuc - (∑ x ∈ range 28, ∑ x_1 ∈ range 28, qq x * softCoulomb (1 / √(vv x + vv x_1)) ‖RR (x / 4) - RR (x_1 / 4)‖ * qq x_1) / 2 - 34 * (1 / √(2 * π * ww)) + (∑ x_1, VN (x x_1) + ∑ x_1, ∑ a ∈ range 28, qq a * softCoulomb (1 / √(ww + vv a)) ‖x x_1 - RR (a / 4)‖) ≤ ∑ x_1, ∑ j < x_1, 1 / ‖x x_1 - x j‖ - -∑ x_1, VN (x x_1) + enuc
  linarith only [k]
end
end
end

-- Module U
section
section
open QM Numerics Finset Real Filter Topology
noncomputable section
structure DC (F:ℕ→Space→ℝ) (f:Space→ℝ) : Prop where
  m : ∀k,Rapid (F k)
  b : ∃g:Space→ℝ,Rapid g ∧ ∀ᶠ k in atTop,∀x,|F k x|≤g x
  t : ∀x,Tendsto (F · x) atTop (𝓝 (f x))
variable {F G:ℕ→Space→ℝ} {f g:Space→ℝ} {c:ℕ→ℝ} {d:ℝ}
lemma DC.const (h:Rapid f) : DC (fun _=>f) f := ⟨fun _=>h,⟨_,h.abs,by simp⟩,fun _=>tendsto_const_nhds⟩
lemma DC.add (a:DC F f) (b:DC G g) : DC (fun k x=>F k x+G k x) (fun x=>f x+g x) := by
  obtain ⟨m,⟨u,U,p⟩,t⟩ := a
  --> m : ∀ (k : ℕ), Rapid (F k);  t : ∀ (x : Space), Tendsto (fun x_1 => F x_1 x) atTop (𝓝 (f x))
  --> u : Space → ℝ;  U : Rapid u;  p : ∀ᶠ (k : ℕ) in atTop, ∀ (x : Space), |F k x| ≤ u x
  obtain ⟨n,⟨v,V,q⟩,s⟩ := b
  --> n : ∀ (k : ℕ), Rapid (G k);  s : ∀ (x : Space), Tendsto (fun x_1 => G x_1 x) atTop (𝓝 (g x))
  --> v : Space → ℝ;  V : Rapid v;  q : ∀ᶠ (k : ℕ) in atTop, ∀ (x : Space), |G k x| ≤ v x
  exact ⟨fun k=>by fun_prop,⟨fun x=>u x+v x,by fun_prop,(p.and q).mono fun k h x=>(abs_add_le _ _).trans (add_le_add (h.1 x) (h.2 x))⟩,fun x=>(t x).add (s x)⟩
lemma amul {a b c d:ℝ} (h:|a|≤c) (k:|b|≤d) : |a*b|≤c*d := by
  rw [abs_mul];exact mul_le_mul h k (abs_nonneg _) ((abs_nonneg _).trans h)
lemma DC.mul (a:DC F f) (b:DC G g) : DC (fun k x=>F k x*G k x) (fun x=>f x*g x) := by
  obtain ⟨m,⟨u,U,p⟩,t⟩ := a
  --> m : ∀ (k : ℕ), Rapid (F k);  t : ∀ (x : Space), Tendsto (fun x_1 => F x_1 x) atTop (𝓝 (f x))
  --> u : Space → ℝ;  U : Rapid u;  p : ∀ᶠ (k : ℕ) in atTop, ∀ (x : Space), |F k x| ≤ u x
  obtain ⟨n,⟨v,V,q⟩,s⟩ := b
  --> n : ∀ (k : ℕ), Rapid (G k);  s : ∀ (x : Space), Tendsto (fun x_1 => G x_1 x) atTop (𝓝 (g x))
  --> v : Space → ℝ;  V : Rapid v;  q : ∀ᶠ (k : ℕ) in atTop, ∀ (x : Space), |G k x| ≤ v x
  exact ⟨fun k=>by fun_prop,⟨fun x=>u x*v x,by fun_prop,(p.and q).mono fun k h x=>amul (h.1 x) (h.2 x)⟩,fun x=>(t x).mul (s x)⟩
lemma DC.sq (a:DC F f) : DC (fun k x=>F k x^2) (fun x=>f x^2) := by simpa only [pow_two] using a.mul a
lemma DC.bd (a:DC F f) (M:∀k,Slow (G k)) (b:∀ᶠ k in atTop,∀x,|G k x|≤d) (s:∀x,Tendsto (G · x) atTop (𝓝 (g x))) : DC (fun k x=>G k x*F k x) (fun x=>g x*f x) := by
  obtain ⟨m,⟨u,U,p⟩,t⟩ := a
  --> m : ∀ (k : ℕ), Rapid (F k);  t : ∀ (x : Space), Tendsto (fun x_1 => F x_1 x) atTop (𝓝 (f x))
  --> u : Space → ℝ;  U : Rapid u;  p : ∀ᶠ (k : ℕ) in atTop, ∀ (x : Space), |F k x| ≤ u x
  exact ⟨fun k=>by fun_prop,⟨fun x=>d*u x,by fun_prop,(b.and p).mono fun k h x=>amul (h.1 x) (h.2 x)⟩,fun x=>(s x).mul (t x)⟩
lemma DC.sm (a:DC F f) (h:Tendsto c atTop (𝓝 d)) : DC (fun k x=>c k*F k x) (fun x=>d*f x) :=
  a.bd (fun k=>by fun_prop) ((h.abs.eventually_le_const (lt_add_one _)).mono fun _ h _=>h) fun _=>h
lemma DC.sum {n} {F:Fin n→ℕ→Space→ℝ} {f:Fin n→Space→ℝ} (h:∀i,DC (F i) (f i)) : DC (fun k x=>∑i,F i k x) (fun x=>∑i,f i x) := by
  induction (univ:Finset (Fin n)) using Finset.induction with
  --> ⊢ DC (fun k x => ∑ i ∈ ∅, F i k x) fun x => ∑ i ∈ ∅, f i x
  | empty => exact DC.const (f:=fun _=>0) (by fun_prop)
  --> i : Fin n;  s : Finset (Fin n);  o : i ∉ s
  --> a : DC (fun k x => ∑ i ∈ s, F i k x) fun x => ∑ i ∈ s, f i x
  --> ⊢ DC (fun k x => ∑ i ∈ insert i s, F i k x) fun x => ∑ i ∈ insert i s, f i x
  | insert i s o a => simpa only [sum_insert o] using (h i).add a
lemma DC.pot (a:DC F f) (w:Weight g) : Tendsto (fun k=>∫x,g x*F k x) atTop (𝓝 (∫x,g x*f x)) := by
  obtain ⟨m,⟨u,U,p⟩,t⟩ := a
  --> m : ∀ (k : ℕ), Rapid (F k);  t : ∀ (x : Space), Tendsto (fun x_1 => F x_1 x) atTop (𝓝 (f x))
  --> u : Space → ℝ;  U : Rapid u;  p : ∀ᶠ (k : ℕ) in atTop, ∀ (x : Space), |F k x| ≤ u x
  exact tendsto_integral_filter_of_dominated_convergence (fun x=>|g x*u x|) (.of_forall fun k=>Integrable.aestronglyMeasurable (by fun_prop)) (p.mono fun k h=>.of_forall fun x=>by rw [abs_mul];exact amul le_rfl ((h x).trans (le_abs_self _))) (Integrable.abs (by fun_prop)) (.of_forall fun x=>(t x).const_mul _)
lemma DC.int (a:DC F f) : Tendsto (fun k=>∫x,F k x) atTop (𝓝 (∫x,f x)) := by simpa using a.pot (g:=fun _=>1) (by fun_prop)
lemma DC.rep (a:DC F f) (r:Rapid f) : Tendsto (fun k=>selfRepulsion (F k)) atTop (𝓝 (selfRepulsion f)) := by
  obtain ⟨m,⟨u,U,p⟩,t⟩ := a
  --> m : ∀ (k : ℕ), Rapid (F k);  t : ∀ (x : Space), Tendsto (fun x_1 => F x_1 x) atTop (𝓝 (f x))
  --> u : Space → ℝ;  U : Rapid u;  p : ∀ᶠ (k : ℕ) in atTop, ∀ (x : Space), |F k x| ≤ u x
  have I {f:Space→ℝ} (h:Rapid f) := Electrostatics.integrable h h
  --> I : ∀ {f : Space → ℝ}, Rapid f → Integrable (fun p => f p.1 * f p.2 / ‖p.1 - p.2‖) volume
  simp only [selfRepulsion,←integral_prod _ (I r),←fun k=>integral_prod _ (I (m k))]
  --> ⊢ Tendsto (fun k => (∫ (z : Space × Space), F k z.1 * F k z.2 / ‖z.1 - z.2‖ ∂volume.prod volume) / 2) atTop (𝓝 ((∫ (z : Space × Space), f z.1 * f z.2 / ‖z.1 - z.2‖ ∂volume.prod volume) / 2))
  exact (tendsto_integral_filter_of_dominated_convergence _ (.of_forall fun k=>(I (m k)).1) (p.mono fun k h=>.of_forall fun x=>amul (amul (h x.1) (h x.2)) (abs_of_nonneg (inv_nonneg.2 (norm_nonneg (x.1-x.2)))).le) (I U) (.of_forall fun x=>((t _).mul (t _)).div_const _)).div_const 2
structure CV (F:ℕ→Space→ℝ) (f:Space→ℝ) : Prop where
  t : ∀k,Test (F k)
  s : Differentiable ℝ f
  a : DC F f
  d : ∀v,DC (fun k x=>pd v (F k) x) (fun x=>pd v f x)
lemma CV.sm (a:CV F f) (h:Tendsto c atTop (𝓝 d)) : CV (fun k x=>c k*F k x) (fun x=>d*f x) :=
  ⟨fun k=>by have := a.t k;fun_prop,a.s.const_mul _,a.a.sm h,fun v=>by simpa only [pd_const_mul] using (a.d v).sm h⟩
lemma CV.add (a:CV F f) (b:CV G g) : CV (fun k x=>F k x+G k x) (fun x=>f x+g x) :=
  ⟨fun k=>(a.t k).add (b.t k),a.s.add b.s,a.a.add b.a,fun v=>by simpa only [pd_add (a.s _) (b.s _),pd_add ((a.t _).1.differentiable (by simp) _) ((b.t _).1.differentiable (by simp) _)] using (a.d v).add (b.d v)⟩
lemma cutCV (h:Trial f) (s:ContDiff ℝ (⊤:ℕ∞) f) : ∃F,CV F f := by
  let b : ContDiffBump (0:Space) := ⟨1,2,by simp,by simp⟩
  have B : Test (b:Space→ℝ) := ⟨b.contDiff,b.hasCompactSupport⟩
  obtain ⟨c,-,p,z⟩ := exists_seq_strictAnti_tendsto (0:ℝ)
  --> c : ℕ → ℝ;  p : ∀ (n : ℕ), 0 < c n;  z : Tendsto c atTop (𝓝 0)
  have T {u:Space→ℝ} (U:Test u) (k) : Test fun x=>u (c k•x) := ⟨U.1.comp (by fun_prop),U.2.comp_smul (p k).ne'⟩
  have K {u g:Space→ℝ} (U:Test u) (r:Rapid g) : DC (fun k x=>u (c k•x)*g x) (fun x=>u 0*g x) := by
    obtain ⟨d,D⟩ := U.2.exists_bound_of_continuous U.1.continuous
    --> d : ℝ;  D : ∀ (x : Space), ‖u x‖ ≤ d
    exact (DC.const r).bd (d:=d) (fun k=>(T U k).rapid.slow) (.of_forall fun k x=>D _) fun x=>(U.1.continuous.tendsto 0).comp (by simpa using z.smul_const x)
  have o : b 0=1 := b.one_of_mem_closedBall (by simp [b])
  have S := s.differentiable (by simp)
  --> S : Differentiable ℝ f
  refine ⟨fun k x=>b (c k•x)*f x,fun k=>⟨(T B k).1.mul s,(T B k).2.mul_right⟩,S,by simpa [o] using K B h.rapid,fun v=>?_⟩
  --> v : Space  ⊢ DC (fun k x => pd v (fun x => ↑b (c k • x) * f x) x) fun x => pd v f x
  have e (k x) : pd v (fun x=>b (c k•x)) x=c k*pd v b (c k•x) := by simp [pd,fderiv_comp_smul]
  simpa [pd_mul ((T B _).1.differentiable (by simp) _) (S _),e,o,mul_assoc] using ((K (B.pd v) h.rapid).sm z).add (K B (Rapid.pd h v))
lemma gsCV {a:ℕ→Space→ℝ} (A:Orbitals 17 a) (s:∀i<17,ContDiff ℝ (⊤:ℕ∞) (a i)) (n) (N:n≤17) : ∃F:ℕ→ℕ→Space→ℝ,(∀i<n,CV (F i) (a i)) ∧ ∀ᶠ k in atTop,∀i<n,∀j<n,∫x,F i k x*F j k x=if i=j then 1 else 0 := by
  induction n with
  --> N : 0 ≤ 17  ⊢ ∃ F, (∀ i < 0, CV (F i) (a i)) ∧ ∀ᶠ (k : ℕ) in atTop, ∀ i < 0, ∀ j < 0, …
  | zero => exact ⟨0,by simp,by simp⟩
  | succ n ih =>
  --> ih : n ≤ 17 → ∃ F, (∀ i < n, CV (F i) (a i)) ∧ ∀ᶠ (k : ℕ) in atTop, ∀ i < n, ∀ j < n, ∫ (x : Space), F i k x * F j k x = if i = j then 1 else 0
  --> N : n + 1 ≤ 17
  --> ⊢ ∃ F, (∀ i < n + 1, CV (F i) (a i)) ∧ ∀ᶠ (k : ℕ) in atTop, ∀ i < n + 1, ∀ j < n + 1, …
  obtain ⟨F,C,O⟩ := ih (by omega)
  --> F : ℕ → ℕ → Space → ℝ;  C : ∀ i < n, CV (F i) (a i)
  --> O : ∀ᶠ (k : ℕ) in atTop, ∀ i < n, ∀ j < n, ∫ (x : Space), F i k x * F j k x = if i = j then 1 else 0
  have q (m) (M:m≤n) : ∃G,CV G (a n) ∧ ∀ᶠ k in atTop,∀i< m,∫x,G k x*F i k x=0 := by
    induction m with
    --> M : 0 ≤ n  ⊢ ∃ G, CV G (a n) ∧ ∀ᶠ (k : ℕ) in atTop, ∀ i < 0, ∫ (x : Space), G k x * F i k x = 0
    | zero => simpa using cutCV (A.trial n N) (s n N)
    | succ m ih =>
    --> ih : m ≤ n → ∃ G, CV G (a n) ∧ ∀ᶠ (k : ℕ) in atTop, ∀ i < m, ∫ (x : Space), G k x * F i k x = 0
    --> M : m + 1 ≤ n
    --> ⊢ ∃ G, CV G (a n) ∧ ∀ᶠ (k : ℕ) in atTop, ∀ i < m + 1, ∫ (x : Space), G k x * F i k x = 0
    obtain ⟨G,D,P⟩ := ih (by omega)
    --> G : ℕ → Space → ℝ;  D : CV G (a n)
    --> P : ∀ᶠ (k : ℕ) in atTop, ∀ i < m, ∫ (x : Space), G k x * F i k x = 0
    have t := (D.a.mul (C m M).a).int.neg
    --> t : Tendsto (fun x => -∫ (x_1 : Space), G x x_1 * F m x x_1) atTop (𝓝 (-∫ (x : Space), a n x * a m x))
    rw [A.overlap n N m (by omega),if_neg (by omega),neg_zero] at t
    --> t : Tendsto (fun x => -∫ (x_1 : Space), G x x_1 * F m x x_1) atTop (𝓝 0)
    have e := D.add ((C m M).sm t)
    --> e : CV (fun k x => G k x + (-∫ (x : Space), G k x * F m k x) * F m k x) fun x => a n x + 0 * a m x
    simp only [zero_mul,add_zero] at e
    --> e : CV (fun k x => G k x + (-∫ (x : Space), G k x * F m k x) * F m k x) fun x => a n x
    refine ⟨_,e,?_⟩
    --> ⊢ ∀ᶠ (k : ℕ) in atTop, ∀ i < m + 1, ∫ (x : Space), (G k x + (-∫ (x : Space), G k x * F m k x) * F m k x) * F i k x = 0
    filter_upwards [O,P] with k o p i I
    --> k : ℕ;  o : ∀ i < n, ∀ j < n, ∫ (x : Space), F i k x * F j k x = if i = j then 1 else 0
    --> p : ∀ i < m, ∫ (x : Space), G k x * F i k x = 0;  i : ℕ;  I : i < m + 1
    have := D.t k
    --> this : Test (G k)
    have := (C m M).t k
    --> this : Test (F m k)
    have := (C i (by omega)).t k
    --> this : Test (F i k)
    simp only [add_mul,mul_assoc]
    --> ⊢ ∫ (x : Space), G k x * F i k x + (-∫ (x : Space), G k x * F m k x) * (F m k x * F i k x) = 0
    rw [integral_add (by fun_prop) (by fun_prop),integral_const_mul,o m M i (by omega)]
    --> ⊢ ((∫ (a : Space), G k a * F i k a) + (-∫ (x : Space), G k x * F m k x) * if m = i then 1 else 0) = 0
    split_ifs with h
    --> h : m = i  ⊢ (∫ (a : Space), G k a * F i k a) + (-∫ (x : Space), G k x * F m k x) * 1 = 0
    · simp [h]
    --> h : ¬m = i  ⊢ (∫ (a : Space), G k a * F i k a) + (-∫ (x : Space), G k x * F m k x) * 0 = 0
    · simp [p i (by omega)]
  obtain ⟨G,D,P⟩ := q n le_rfl
  --> G : ℕ → Space → ℝ;  D : CV G (a n)
  --> P : ∀ᶠ (k : ℕ) in atTop, ∀ i < n, ∫ (x : Space), G k x * F i k x = 0
  have t := (D.a.mul D.a).int
  --> t : Tendsto (fun k => ∫ (x : Space), G k x * G k x) atTop (𝓝 (∫ (x : Space), a n x * a n x))
  rw [A.overlap n N n N,if_pos rfl] at t
  --> t : Tendsto (fun k => ∫ (x : Space), G k x * G k x) atTop (𝓝 1)
  have e := D.sm (t.sqrt.inv₀ (by simp))
  --> e : CV (fun k x => (√(∫ (x : Space), G k x * G k x))⁻¹ * G k x) fun x => (√1)⁻¹ * a n x
  simp only [sqrt_one,inv_one,one_mul] at e
  --> e : CV (fun k x => (√(∫ (x : Space), G k x * G k x))⁻¹ * G k x) fun x => a n x
  refine ⟨fun i=>if i=n then fun k x=>(√(∫x,G k x*G k x))⁻¹*G k x else F i,fun i I=>?_,?_⟩
  --> i : ℕ;  I : i < n + 1
  --> ⊢ CV ((fun i => if i = n then fun k x => (√(∫ (x : Space), G k x * G k x))⁻¹ * G k x else F i) i) (a i)
  · dsimp only;split_ifs with h
    --> h : i = n  ⊢ CV (fun k x => (√(∫ (x : Space), G k x * G k x))⁻¹ * G k x) (a i)
    · exact h ▸ e
    --> h : ¬i = n  ⊢ CV (F i) (a i)
    · exact C i (by omega)
  --> ⊢ ∀ᶠ (k : ℕ) in atTop, ∀ i < n + 1, ∀ j < n + 1, ∫ (x : Space), (fun i => if i = n then fun k x => (√(∫ (x : Space), G k x * G k x))⁻¹ * G k x else F i) i k x * (fun i => if i = n then fun k x => (√(∫ (x : Space), G k x * G k x))⁻¹ * G k x else F i) j k x = if i = j then 1 else 0
  filter_upwards [O,P,t.eventually_const_lt one_pos] with k o p z i I j J
  --> k : ℕ;  o : ∀ i < n, ∀ j < n, ∫ (x : Space), F i k x * F j k x = if i = j then 1 else 0
  --> p : ∀ i < n, ∫ (x : Space), G k x * F i k x = 0;  z : 0 < ∫ (x : Space), G k x * G k x;  i : ℕ
  --> I : i < n + 1;  j : ℕ;  J : j < n + 1
  --> ⊢ ∫ (x : Space), (if i = n then … else F i) k x * (if j = n then … else F j) k x = if i = j then 1 else 0
  by_cases h:i=n <;> by_cases l:j=n <;> simp only [h,l,if_true,if_false]
  --> h : i = n;  l : j = n
  --> ⊢ ∫ (x : Space), (√(∫ (x : Space), G k x * G k x))⁻¹ * G k x * ((√(∫ (x : Space), G k x * G k x))⁻¹ * G k x) = 1
  · simp only [mul_mul_mul_comm _ (G k _) _ (G k _),integral_const_mul,←mul_inv,mul_self_sqrt z.le,inv_mul_cancel₀ z.ne']
  --> h : i = n;  l : ¬j = n
  --> ⊢ ∫ (x : Space), (√(∫ (x : Space), G k x * G k x))⁻¹ * G k x * F j k x = if n = j then 1 else 0
  · simp [mul_assoc,integral_const_mul,p j (by omega),Ne.symm l]
  --> h : ¬i = n;  l : j = n  ⊢ ∫ (x : Space), F i k x * ((√(∫ (x : Space), G k x * G k x))⁻¹ * G k x) = 0
  · simp only [mul_comm (F i k _),mul_assoc,integral_const_mul,p i (by omega),mul_zero]
  --> h : ¬i = n;  l : ¬j = n  ⊢ ∫ (x : Space), F i k x * F j k x = if i = j then 1 else 0
  · exact o i (by omega) j (by omega)
lemma approxHF {a:ℕ→Space→ℝ} (A:Orbitals 17 a) (s:∀i<17,ContDiff ℝ (⊤:ℕ∞) (a i)) (h:hartreeFock nuclei (fun i:Fin 17=>a i) (fun i:Fin 17=>a i)<d) : ∃f:Fin 17→Space→ℝ,AreOrbitals f ∧ hartreeFock nuclei f f<d := by
  obtain ⟨F,C,O⟩ := gsCV A s 17 le_rfl
  --> F : ℕ → ℕ → Space → ℝ;  C : ∀ i < 17, CV (F i) (a i)
  --> O : ∀ᶠ (k : ℕ) in atTop, ∀ i < 17, ∀ j < 17, ∫ (x : Space), F i k x * F j k x = if i = j then 1 else 0
  have c (i:Fin 17) := C i i.2
  --> c : ∀ (i : Fin 17), CV (F ↑i) (a ↑i)
  have T (i:Fin 17) := A.trial i i.2
  --> T : ∀ (i : Fin 17), Trial (a ↑i)
  have r := DC.sum fun i=>(c i).a.sq
  --> r : DC (fun k x => ∑ i, F (↑i) k x ^ 2) fun x => ∑ i, a (↑i) x ^ 2
  have r := r.add r
  --> r : DC (fun k x => ∑ i, F (↑i) k x ^ 2 + ∑ i, F (↑i) k x ^ 2) fun x => ∑ i, a (↑i) x ^ 2 + ∑ i, a (↑i) x ^ 2
  have o : Tendsto (fun k=>oneSpin fun i:Fin 17=>F i k) atTop (𝓝 (oneSpin fun i:Fin 17=>a i)) := by
    refine (tendsto_finset_sum _ fun i _=>?_).sub (tendsto_finset_sum _ fun i _=>tendsto_finset_sum _ fun j _=>((c i).a.mul (c j).a).rep (by fun_prop))
    --> i : Fin 17;  x✝ : i ∈ univ
    --> ⊢ Tendsto (fun k => gradientEnergy ((fun i => F (↑i) k) i)) atTop (𝓝 (gradientEnergy ((fun i => a ↑i) i)))
    simp only [gradientEnergy,←sum_div,integral_div]
    --> ⊢ Tendsto (fun k => (∫ (a : Space), ∑ i_1, (fderiv ℝ (F (↑i) k) a) (EuclideanSpace.single i_1 1) ^ 2) / 2) atTop (𝓝 ((∫ (a_1 : Space), ∑ i_1, (fderiv ℝ (a ↑i) a_1) (EuclideanSpace.single i_1 1) ^ 2) / 2))
    exact (DC.sum fun k=>((c i).d (unit k)).sq).int.div_const 2
  have t := (o.add o).add (((r.rep (by fun_prop)).const_add (nuclearRepulsion nuclei)).sub (r.pot (g:=fun y=>(nuclei.map fun n=>n.1/‖y-n.2‖).sum) (by simp only [vn];/-> ⊢ Weight fun y => -VN y -/ fun_prop)))
  obtain ⟨k,p,q⟩ := (O.and (t.eventually_lt_const h)).exists
  --> k : ℕ;  p : ∀ i < 17, ∀ j < 17, ∫ (x : Space), F i k x * F j k x = if i = j then 1 else 0
  --> q : ((oneSpin fun i => F (↑i) k) + oneSpin fun i => F (↑i) k) + ((nuclearRepulsion nuclei + selfRepulsion fun x => ∑ i, F (↑i) k x ^ 2 + ∑ i, F (↑i) k x ^ 2) - ∫ (x : Space), (List.map (fun n => n.1 / ‖x - n.2‖) nuclei).sum * (∑ i, F (↑i) k x ^ 2 + ∑ i, F (↑i) k x ^ 2)) < d
  exact ⟨fun i=>F i k,⟨fun i=>⟨((c i).t k).1,((c i).t k).2⟩,fun i j=>by simpa only [Fin.ext_iff] using p i i.2 j j.2⟩,q⟩
end
end
end

-- Module Main
def Main.Facts : Prop :=
  (∀ «p» : ℕ, «p» < (93 : ℕ) → ((0 : ℝ) < (Numerics.«ex» «p»))) ∧
  (∀ «i» : ℕ, «i» < (17 : ℕ) → ((0 : ℝ) < (Numerics.«gw» «i» «i»))) ∧
  ((-(393.68 : ℝ)) ≤ (Numerics.«lower»)) ∧
  ((((Numerics.«enuc» + (∑ «p» ∈ Finset.range (93 : ℕ), (∑ «q» ∈ Finset.range (93 : ℕ), … (the rest restates the numerics in Lean)
theorem Facts.P (h : _root_.Facts) : P.Facts :=
  ⟨h.1, h.2.1, h.2.2.1, h.2.2.2.1, trivial⟩
theorem Facts.Main (h : _root_.Facts) : Main.Facts :=
  ⟨h.2.2.2.2.1, h.2.2.2.2.2.1, h.2.2.2.2.2.2.1, h.2.2.2.2.2.2.2.1, trivial⟩
section
section
open QM Numerics Finset Real Filter Topology
noncomputable section
def CE (p:ℕ) : Space := .toLp 2 fun k=>ce p k
def bas (p:ℕ) := gto (ex p) (CE p) (fun _=>0)
lemma hs0 (p q F) : hermiteSum (ex p) (CE p) (fun _=>0) (ex q) (CE q) (fun _=>0) F=pre p q*F ![0,0,0] := by
  simp [hermiteSum,pre,prod_range_succ,CE,mul_assoc]
lemma hc0 (p X) : hermiteCoulomb 0 p ![0,0,0] X=bo p (X 0) (X 1) (X 2) := by
  rw [hermiteCoulomb_zero];/-> ⊢ (-2 * p) ^ 0 * boys 0 (p * (X.ofLp 0 ^ 2 + X.ofLp 1 ^ 2 + X.ofLp 2 ^ 2)) = … -/ simp [bo,sq]
lemma upperU (H:Main.Facts) : ∃f:Fin 17→Space→ℝ,AreOrbitals f ∧ hartreeFock nuclei f f< -291.907 := by
  obtain ⟨e,w,-,u,-⟩ := H
  --> e : ∀ p < 93, 0 < ex p;  w : ∀ i < 17, 0 < gw i i
  --> u : enuc + ∑ p ∈ range 93, ∑ q ∈ range 93, (dm p q + dm p q) * (kin p q / 2 - ∑ a ∈ range 7, ZZ a * att p q a) + (∑ p ∈ range 93, ∑ q ∈ range 93, ∑ r ∈ range 93, ∑ s ∈ range 93, ((dm p q + dm p q) * (dm r s + dm r s) - dm p s * dm q r - dm p s * dm q r) * eri p q r s) / 2 < -291.907
  have T (p) (h:p<93) : Trial (bas p) := by have := e p h;unfold bas;/-> this : 0 < ex p  ⊢ Trial (gto (ex p) (CE p) fun x => 0) -/ fun_prop (disch:=assumption)
  have A := orbitals_of_gramSchmidt (n:=17) (U:=gu) T ov cf gw (fun p P q Q=>by rw [ov,Finset.prod_range];exact gto_overlap (add_pos (e p P) (e q Q))) (fun j _ i _=>by rw [gw];try simp only [sum_attach (range i) fun k=>gw k j*gw k i/gw k k]) (fun i p=>by rw [gu]) w
  --> A : Orbitals 17 (combine 93 bas gu)
  refine approxHF A (fun i _=>by unfold combine bas;fun_prop) (lt_of_eq_of_lt ?_ u)
  --> ⊢ (hartreeFock nuclei (fun i => combine 93 bas gu ↑i) fun i => combine 93 bas gu ↑i) = enuc + ∑ p ∈ range 93, ∑ q ∈ range 93, (dm p q + dm p q) * (kin p q / 2 - ∑ a ∈ range 7, ZZ a * att p q a) + (∑ p ∈ range 93, ∑ q ∈ range 93, ∑ r ∈ range 93, ∑ s ∈ range 93, ((dm p q + dm p q) * (dm r s + dm r s) - dm p s * dm q r - dm p s * dm q r) * eri p q r s) / 2
  rw [hfe A A,(elements_molecule 34 17 nuclei).density T (P:=dm) (Q:=dm) A A rfl (fun _ _=>rfl) (fun _ _=>rfl)]
  have z {p q} (P:p∈range 93) (Q:q∈range 93) := add_pos (e p (mem_range.1 P)) (e q (mem_range.1 Q))
  --> z : ∀ {p q : ℕ}, p ∈ range 93 → q ∈ range 93 → 0 < ex p + ex q  ⊢ (long)
  refine congrArg₂ (·+·) (congrArg₂ (·+·) nrep ?_) (congrArg (·/(2:ℝ)) ?_) <;> refine sum_congr rfl fun p P=>sum_congr rfl fun q Q=>?_
  --> p : ℕ;  P : p ∈ range 93;  q : ℕ;  Q : q ∈ range 93
  --> ⊢ (dm p q + dm p q) * form₁ (fun y => -(List.map (fun n => n.1 / ‖y - n.2‖) nuclei).sum) (bas p) (bas q) = …
  · have a := T p (mem_range.1 P)
    --> a : Trial (bas p)
    have b := T q (mem_range.1 Q)
    --> b : Trial (bas q)
    simp only [vn,neg_neg]
    --> ⊢ (dm p q + dm p q) * form₁ (fun y => VN y) (bas p) (bas q) = …
    have v : ∫x,VN x*(bas p x*bas q x)= -∑a∈range 7,ZZ a*att p q a := by
      simp only [VN,neg_mul,integral_neg,sum_mul]
      --> ⊢ -∫ (a : Space), ∑ i ∈ range 7, ZZ i / ‖a - RR i‖ * (bas p a * bas q a) = -∑ a ∈ range 7, ZZ a * att p q a
      rw [integral_finsetSum _ (fun i _=>by fun_prop)]
      --> ⊢ -∑ i ∈ range 7, ∫ (a : Space), ZZ i / ‖a - RR i‖ * (bas p a * bas q a) = -∑ a ∈ range 7, ZZ a * att p q a
      refine congrArg _ (sum_congr rfl fun i _=>?_)
      --> i : ℕ;  x✝ : i ∈ range 7  ⊢ ∫ (a : Space), ZZ i / ‖a - RR i‖ * (bas p a * bas q a) = ZZ i * att p q i
      simp only [div_eq_mul_one_div (ZZ i),mul_assoc,integral_const_mul,bas]
      --> ⊢ ZZ i * ∫ (a : Space), 1 / ‖a - RR i‖ * (gto (ex p) (CE p) (fun x => 0) a * gto (ex q) (CE q) (fun x => 0) a) = ZZ i * att p q i
      rw [gto_coulomb (z P Q),hs0,hc0];/-> ⊢ ZZ i * (2 * π / (ex p + ex q) * (pre p q * bo (ex p + ex q) ((productCentre (ex p) (CE p) (ex q) (CE q) - RR i).ofLp 0) ((productCentre (ex p) (CE p) (ex q) (CE q) - RR i).ofLp 1) ((productCentre (ex p) (CE p) (ex q) (CE q) - RR i).ofLp 2))) = ZZ i * att p q i -/ rfl
    rw [form₁_eq wVN a b,v]
    --> ⊢ (dm p q + dm p q) * (∑ k, (∫ (x : Space), pd (unit k) (bas p) x * pd (unit k) (bas q) x) / 2 + -∑ a ∈ range 7, ZZ a * att p q a) = …
    simp only [bas,gto_slopes (z P Q),kin,Finset.sum_range,Finset.prod_range,Fin.ext_iff,sub_eq_add_neg,sum_div,CE]
  --> p : ℕ;  P : p ∈ range 93;  q : ℕ;  Q : q ∈ range 93
  --> ⊢ ∑ r ∈ range 93, ∑ s ∈ range 93, … * ∫ (y : Space) (z : Space), (bas p * bas q) y * (bas r * bas s) z / ‖y - z‖ = ∑ r ∈ range 93, ∑ s ∈ range 93, ((dm p q + dm p q) * (dm r s + dm r s) - dm p s * dm q r - dm p s * dm q r) * eri p q r s
  · refine sum_congr rfl fun r R=>sum_congr rfl fun s S=>congrArg _ ?_
    --> r : ℕ;  R : r ∈ range 93;  s : ℕ;  S : s ∈ range 93
    --> ⊢ ∫ (y : Space) (z : Space), (bas p * bas q) y * (bas r * bas s) z / ‖y - z‖ = eri p q r s
    simp only [Pi.mul_apply,bas]
    --> ⊢ ∫ (y : Space) (z : Space), gto (ex p) (CE p) (fun x => 0) y * gto (ex q) (CE q) (fun x => 0) y * (gto (ex r) (CE r) (fun x => 0) z * gto (ex s) (CE s) (fun x => 0) z) / ‖y - z‖ = eri p q r s
    rw [gto_repulsion (z P Q) (z R S),hs0,hs0,show (![0,0,0]+![0,0,0]:Fin 3→ℕ)=![0,0,0] by decide,hc0]
    erw [pow_zero,one_mul];rfl
end
end
theorem main : Facts → Claim (-393.68) ∧ ¬Claim (-291.907) := by
  intro h
  --> h : Facts
  obtain ⟨f,F,u⟩ := upperU h.Main
  --> f : Fin 17 → Space → ℝ;  F : AreOrbitals f;  u : hartreeFock nuclei f f < -291.907
  refine ⟨le_csInf ⟨_,f,f,F,F,rfl⟩ ?_,not_le.2 (lt_of_le_of_lt (csInf_le ⟨Numerics.lower,?_⟩ ⟨f,f,F,F,rfl⟩) u)⟩ <;> rintro _ ⟨a,b,A,B,rfl⟩
  --> a b : Fin 17 → Space → ℝ;  A : AreOrbitals a;  B : AreOrbitals b  ⊢ -393.68 ≤ hartreeFock nuclei a b
  · exact le_trans h.Main.2.2.1 (lowerL h.P A B)
  --> a b : Fin 17 → Space → ℝ;  A : AreOrbitals a;  B : AreOrbitals b
  --> ⊢ Numerics.lower ≤ hartreeFock nuclei a b
  · exact lowerL h.P A B
end
```
